# Two shapes of B₂H₅O⁺: bounds proved in Lean

## Problem

I want rigorous lower and upper bounds on the ground-state energy of B₂H₅O⁺ at a geometry A minus that at a geometry B, in hartree. A is the ion B₂H₅O⁺ (SMILES BB[OH2+]) with every distance scaled by about 1.6. B is the ion B₂H₅O⁺ (SMILES BB[OH2+]). The Hamiltonian is the nonrelativistic Coulomb one, with fixed point nuclei, and each energy includes their repulsion. The Lean file below gives their positions in bohr. Each energy is the infimum over states of every spin.

## Result

The exact value is between -60.889 and 59.972.

## The claim in Lean 4

```lean
import Mathlib

open MeasureTheory

abbrev Space := EuclideanSpace ℝ (Fin 3)

/-- `N` quantum particles: their masses, their potential energy, and a condition on their wave function. -/
structure Particles (N : ℕ) where
  mass : Fin N → ℝ
  potential : (Fin N → Space) → ℝ
  Allowed : ((Fin N → Space) → ℝ) → Prop

def Particles.IsState {N : ℕ} (S : Particles N) (ψ : (Fin N → Space) → ℝ) : Prop :=
  ContDiff ℝ (⊤ : ℕ∞) ψ ∧ HasCompactSupport ψ ∧ S.Allowed ψ ∧ ∫ x, ψ x ^ 2 = 1

noncomputable def kinetic {N : ℕ} (mass : Fin N → ℝ) (ψ : (Fin N → Space) → ℝ)
    (x : Fin N → Space) : ℝ :=
  ∑ i, ∑ k, fderiv ℝ ψ x (Pi.single i (EuclideanSpace.single k 1)) ^ 2 / (2 * mass i)

noncomputable def Particles.energy {N : ℕ} (S : Particles N) (ψ : (Fin N → Space) → ℝ) : ℝ :=
  ∫ x, (kinetic S.mass ψ x + S.potential x * ψ x ^ 2)

noncomputable def Particles.groundEnergy {N : ℕ} (S : Particles N) : ℝ :=
  sInf (S.energy '' {ψ | S.IsState ψ})

/-- The Pauli principle for electrons, of which the first `up` have spin up and the rest spin down. -/
def Pauli {N : ℕ} (up : ℕ) (ψ : (Fin N → Space) → ℝ) : Prop :=
  ∀ i j : Fin N, i ≠ j → (i.val < up ↔ j.val < up) → ∀ x, ψ (x ∘ Equiv.swap i j) = -ψ x

/-- The Coulomb energy of electrons at `x`, among nuclei given as (charge, position). -/
noncomputable def coulomb {N : ℕ} (nuclei : List (ℝ × Space)) (x : Fin N → Space) : ℝ :=
  ∑ i, ((∑ j ∈ Finset.Iio i, 1 / ‖x i - x j‖) - (nuclei.map fun n => n.1 / ‖x i - n.2‖).sum)

/-- The Coulomb repulsion of the nuclei, with each pair counted once. -/
noncomputable def nuclearRepulsion : List (ℝ × Space) → ℝ
  | [] => 0
  | n :: rest => (rest.map fun m => n.1 * m.1 / ‖n.2 - m.2‖).sum + nuclearRepulsion rest

/-- `N` electrons, `up` of them with spin up, among fixed nuclei. -/
noncomputable def molecule (N up : ℕ) (nuclei : List (ℝ × Space)) : Particles N where
  mass _ := 1
  potential x := coulomb nuclei x + nuclearRepulsion nuclei
  Allowed := Pauli up

/-- The same particles, with a further condition on their wave function. -/
def Particles.restrict {N : ℕ} (S : Particles N) (P : ((Fin N → Space) → ℝ) → Prop) : Particles N :=
  { S with Allowed := fun ψ => S.Allowed ψ ∧ P ψ }

/-- The same particles, with `V` added to their potential energy. -/
def Particles.perturb {N : ℕ} (S : Particles N) (V : (Fin N → Space) → ℝ) : Particles N :=
  { S with potential := fun x => S.potential x + V x }

/-- The energy levels, by the min-max principle. They are counted from 0, with multiplicity. -/
noncomputable def Particles.level {N : ℕ} (S : Particles N) (k : ℕ) : ℝ :=
  sInf {E | ∃ ψ : Fin (k + 1) → (Fin N → Space) → ℝ, ∀ c : Fin (k + 1) → ℝ, ∑ a, c a ^ 2 = 1 →
    S.IsState (∑ a, c a • ψ a) ∧ S.energy (∑ a, c a • ψ a) ≤ E}

noncomputable def mean {N : ℕ} (f ψ : (Fin N → Space) → ℝ) : ℝ :=
  ∫ x, f x * ψ x ^ 2

/-- The value of `A` in the ground state, or its least value if there are several: the lower limit of
`A ψ` as the energy of `ψ` tends to the lowest. -/
noncomputable def Particles.groundValue {N : ℕ} (S : Particles N) (A : ((Fin N → Space) → ℝ) → ℝ) : ℝ :=
  sSup {a | ∃ ε > 0, ∀ ψ, S.IsState ψ → S.energy ψ ≤ S.groundEnergy + ε → a ≤ A ψ}

noncomputable def geometryA : List (ℝ × Space) :=
  [(5, !₂[4.733, -0.493, 0]), (5, !₂[0.218, 1.437, 0]), (8, !₂[-3.496, -0.601, 0]),
   (1, !₂[6.561, -1.077, -2.963]), (1, !₂[6.561, -1.077, 2.963]), (1, !₂[-0.14, 4.973, 0]),
   (1, !₂[-3.688, -3.529, 0]), (1, !₂[-6.078, 0.804, 0])]

noncomputable def geometryB : List (ℝ × Space) :=
  [(5, !₂[-2.958, 0.308, 0]), (5, !₂[-0.136, -0.898, 0]), (8, !₂[2.185, 0.376, 0]),
   (1, !₂[-4.101, 0.673, -1.852]), (1, !₂[-4.101, 0.673, 1.852]), (1, !₂[0.088, -3.108, 0]),
   (1, !₂[2.305, 2.206, 0]), (1, !₂[3.799, -0.502, 0])]

noncomputable def quantity : ℝ :=
  (molecule 22 11 geometryA).groundEnergy
    - (molecule 22 11 geometryB).groundEnergy

def Claim (bound : ℝ) : Prop :=
  bound ≤ quantity
```

## Numerical facts

These assertions were checked in ball arithmetic. The proof assumes them, as the proposition `Facts` about exact real numbers, with their definitions in the namespace `Numerics`. A body of `...` stands for an array in the certificate.

```python
# Left out here: 67 repetitive lines, which define qm_gauss_derivative, qm_gauss_coefficient, qm_boys_down, qm_hermite_coulomb, qm_expansion, qm_product, qm_overlap, qm_slopes, qm_triple, qm_oscillator.

def fz(r:Real)->Real:
    return erf(r)/r*sqrt(pi)/2
def fb(n:Nat,x:Real)->Real:
    return boys(n,x) if x<0.001 else fz(sqrt(x)) if n==0 else (fz(sqrt(x))-exp(-x))/(2*x) if n==1 else boys(n,x)
def vec(x:Real,y:Real,z:Real,k:Nat)->Real:
    return x if k==0 else y if k==1 else z
def sq3(x:Real,y:Real,z:Real)->Real:
    return x*x+y*y+z*z
def rep(p:Real,q:Real,d:Real)->Real:
    return 2*pi**2*sqrt(pi/(p+q))/(p*q)*fb(0,p*q/(p+q)*d)
def kk(a:Real,b:Real,d:Real)->Real:
    return exp(-(a*b/(a+b))*d)
def ov(a:Real,b:Real,d:Real)->Real:
    return kk(a,b,d)*sqrt(pi/(a+b))**3
def sof(n:Nat,m:Real,d:Real)->Real:
    return 2*m/sqrt(pi)*fb(n,m**2*d)
def far(a:Real,d:Real,h:Real)->Real:
    return exp(-a*max(sqrt(d)-h,0)**2)
def gv(a:Real,d:Real,h:Real)->Real:
    y=a*(2*sqrt(d)*h+h*h)
    return -exp(-a*d)*(exp(y)-y) if y<1.01 else -far(a,d,h)
def gm(a:Real,d:Real,h:Real)->Real:
    return a*exp(-a*d) if a*(2*sqrt(d)*h+h*h)<1.01 else 0
def cv(r:Real,h:Real)->Real:
    return -real(250000) if r<max(1.3*h,0.000004) else -1/r-1.5*h**2/(r**2*(r-h))
def cm(r:Real,h:Real)->Real:
    return 0 if r<max(1.3*h,0.000004) else 1/(2*r**3)

def szA(i:Nat)->Nat: ...
def lsA(i:Nat)->Nat: ...
def ofA(i:Nat)->Nat: ...
def lnA(i:Nat)->Nat: ...
def chA(i:Nat)->Nat: ...
def aA(i:Nat)->Real: ...
def alA(i:Nat)->Real: ...
def qA(i:Nat)->Real: ...
def vA(i:Nat)->Real: ...
def cA(i:Nat)->Real: ...
def lA(i:Nat)->Real: ...
def uaA(i:Nat)->Real: ...
def paA(i:Nat)->Real: ...
def ncA(i:Nat,j:Nat)->Real: ...
def XA(i:Nat,j:Nat)->Real: ...
def YA(i:Nat,j:Nat)->Real: ...
def CA(i:Nat,j:Nat)->Real: ...
def yA(i:Nat,j:Nat)->Real: ...
def uXA(i:Nat,j:Nat)->Real: ...
def UCA(i:Nat,j:Nat,k:Nat)->Real: ...
def RA(i:Nat,k:Nat)->Real:
    return (real(4.733) if k==0 else real(-0.493) if k==1 else real(0)) if i==0 else (real(0.218) if k==0 else real(1.437) if k==1 else real(0)) if i==1 else (real(-3.496) if k==0 else real(-0.601) if k==1 else real(0)) if i==2 else (real(6.561) if k==0 else real(-1.077) if k==1 else real(-2.963)) if i==3 else (real(6.561) if k==0 else real(-1.077) if k==1 else real(2.963)) if i==4 else (real(-0.14) if k==0 else real(4.973) if k==1 else real(0)) if i==5 else (real(-3.688) if k==0 else real(-3.529) if k==1 else real(0)) if i==6 else (real(-6.078) if k==0 else real(0.804) if k==1 else real(0))
def ZA(i:Nat)->Real:
    return real(5) if i<2 else real(8) if i==2 else real(1)
MA=szA(0)
rA=szA(1)
NA=szA(2)
nA=szA(3)
assert all(0<aA(j) and 0<alA(j) for j in range(MA))
assert all(0<qA(j) and 0<vA(j) for j in range(32))
assert all(0<uaA(j) for j in range(nA))
pA=0.5-paA(1)-0.000092
assert 0<pA and 0.3<paA(0) and 0<NA and ncA(0,0)==0 and ncA(0,1)==0 and ncA(0,2)==0 and ncA(0,3)==256
def IA(n:Nat,j:Nat)->Nat:
    return lsA(ofA(n)+j)
assert all(IA(n,j)<MA and all(IA(n,k)<IA(n,j) for k in range(j)) for n in range(NA) for j in range(lnA(n)))
@table(MA)
def wA(j:Nat)->Real:
    return aA(j)/(2*alA(j))
@table(NA)
def tlA(n:Nat)->Real:
    def f(j:Nat)->Real:
        return wA(j)*far(alA(j),sq3(ncA(n,0)-XA(j,0),ncA(n,1)-XA(j,1),ncA(n,2)-XA(j,2)),1.7321*ncA(n,3))
    return sum(f(j) for j in range(MA))-sum(f(IA(n,j)) for j in range(lnA(n)))
def sA(x:Real,y:Real,z:Real)->Real:
    return max(0.0001,1/sum(cA(j)/(1+lA(j)*sq3(x-YA(j,0),y-YA(j,1),z-YA(j,2)))**2 for j in range(32)))
def loA(n:Nat,x:Real,y:Real,z:Real,h:Real,s:Real)->Nat:
    @table(lnA(n))
    def e(j:Nat)->Real:
        return aA(IA(n,j))*exp(-alA(IA(n,j))*sq3(x-XA(IA(n,j),0),y-XA(IA(n,j),1),z-XA(IA(n,j),2)))
    @table(lnA(n))
    def m(j:Nat)->Real:
        return -alA(IA(n,j))*e(j)
    @table(32)
    def o(j:Nat)->Real:
        return qA(j)*(-((1/sqrt(s+vA(j)))**2)*sof(1,1/sqrt(s+vA(j)),sq3(x-YA(j,0),y-YA(j,1),z-YA(j,2))))
    @table(8)
    def u(j:Nat)->Real:
        return ZA(j)*cm(sqrt(sq3(x-RA(j,0),y-RA(j,1),z-RA(j,2))),1.7321*h)
    return 0 if 3*h**2*abs(sum(m(j) for j in range(lnA(n)))+sum(o(j) for j in range(32))+sum(u(j) for j in range(8)))+2*h*(abs(sum(m(j)*(x-XA(IA(n,j),0)) for j in range(lnA(n)))+sum(o(j)*(x-YA(j,0)) for j in range(32))+sum(u(j)*(x-RA(j,0)) for j in range(8)))+abs(sum(m(j)*(y-XA(IA(n,j),1)) for j in range(lnA(n)))+sum(o(j)*(y-YA(j,1)) for j in range(32))+sum(u(j)*(y-RA(j,1)) for j in range(8)))+abs(sum(m(j)*(z-XA(IA(n,j),2)) for j in range(lnA(n)))+sum(o(j)*(z-YA(j,2)) for j in range(32))+sum(u(j)*(z-RA(j,2)) for j in range(8))))<sum(e(j) for j in range(lnA(n)))+sum(qA(j)*sof(0,1/sqrt(s+vA(j)),sq3(x-YA(j,0),y-YA(j,1),z-YA(j,2))) for j in range(32))+sum(ZA(j)*cv(sqrt(sq3(x-RA(j,0),y-RA(j,1),z-RA(j,2))),1.7321*h) for j in range(8))+paA(0)-1/sqrt(2*pi*s) else 1
def hiA(n:Nat,x:Real,y:Real,z:Real,h:Real)->Nat:
    @table(lnA(n))
    def d(j:Nat)->Real:
        return sq3(x-XA(IA(n,j),0),y-XA(IA(n,j),1),z-XA(IA(n,j),2))
    @table(lnA(n))
    def m(j:Nat)->Real:
        return wA(IA(n,j))*gm(alA(IA(n,j)),d(j),1.7321*h)
    return 0 if 3*h**2*abs(sum(m(j) for j in range(lnA(n))))+2*h*(abs(sum(m(j)*(x-XA(IA(n,j),0)) for j in range(lnA(n))))+abs(sum(m(j)*(y-XA(IA(n,j),1)) for j in range(lnA(n))))+abs(sum(m(j)*(z-XA(IA(n,j),2)) for j in range(lnA(n)))))<sum(wA(IA(n,j))*gv(alA(IA(n,j)),d(j),1.7321*h) for j in range(lnA(n)))+paA(1)-tlA(n) else 1
def ckA(f:Nat,t:Nat,n:Nat,x:Real,y:Real,z:Real,h:Real)->Nat:
    return 1 if f==0 else 0 if (loA(n,x,y,z,h,sA(x,y,z)) if t==0 else hiA(n,x,y,z,h))==0 else sum(ckA(f-1,t,n,x+h*i-h/2,y+h*j-h/2,z+h*k-h/2,h/2) for i in range(2) for j in range(2) for k in range(2))
assert all(all(n<chA(n)+4*i+2*j+k and chA(n)+4*i+2*j+k<NA and ncA(chA(n)+4*i+2*j+k,0)==ncA(n,0)+ncA(n,3)*i-ncA(n,3)/2 and ncA(chA(n)+4*i+2*j+k,1)==ncA(n,1)+ncA(n,3)*j-ncA(n,3)/2 and ncA(chA(n)+4*i+2*j+k,2)==ncA(n,2)+ncA(n,3)*k-ncA(n,3)/2 and ncA(chA(n)+4*i+2*j+k,3)==ncA(n,3)/2 for i in range(2) for j in range(2) for k in range(2)) for n in range(NA) for t in range(min(chA(n),1)))
assert all(0<chA(n) or ckA(40,t,n,ncA(n,0),ncA(n,1),ncA(n,2),ncA(n,3))==0 for n in range(NA) for t in range(2))
@table(MA,MA)
def DhA(i:Nat,j:Nat)->Real:
    return 0 if i<j else rep(alA(i),alA(j),sq3(XA(i,0)-XA(j,0),XA(i,1)-XA(j,1),XA(i,2)-XA(j,2)))/(4*pi*pA)
def DA(i:Nat,j:Nat)->Real:
    return DhA(j,i) if i<j else DhA(i,j)
@table(rA,MA)
def EA(k:Nat,i:Nat)->Real:
    return sum(DA(i,j)*CA(k,j) for j in range(MA))
@table(rA,rA)
def CEA(k:Nat,l:Nat)->Real:
    return sum(CA(k,j)*EA(l,j) for j in range(MA))
@table(rA,MA)
def FA(k:Nat,i:Nat)->Real:
    return EA(k,i)-(yA(k,i)+sum(CEA(k,l)*yA(l,i) for l in range(rA)))/2
def bA(i:Nat)->Real:
    return aA(i)*sqrt(alA(i)/pi)**3
assert psd(MA,lambda i,j:(1/bA(i) if i==j else 0)-DA(i,j)+sum(FA(k,i)*yA(k,j)+yA(k,i)*FA(k,j) for k in range(rA)))
@table(MA,MA)
def OA(i:Nat,j:Nat)->Real:
    return ov(alA(i),alA(j),sq3(XA(i,0)-XA(j,0),XA(i,1)-XA(j,1),XA(i,2)-XA(j,2)))
trA=sum(CA(k,i)*OA(i,j)*CA(k,j) for k in range(rA) for i in range(MA) for j in range(MA))
JA=sum(qA(i)*sof(0,1/sqrt(vA(i)+vA(j)),sq3(YA(i,0)-YA(j,0),YA(i,1)-YA(j,1),YA(i,2)-YA(j,2)))*qA(j) for i in range(32) for j in range(32))/2
nnA=sum(ZA(i)*ZA(j)/sqrt(sum((RA(i,k)-RA(j,k))**2 for k in range(3))) for i in range(8) for j in range(i))
lowA=show(nnA-JA-22*paA(0)-2*trA)
@table(nA,nA)
def SA(i:Nat,j:Nat)->Real:
    return ov(uaA(i),uaA(j),sq3(uXA(i,0)-uXA(j,0),uXA(i,1)-uXA(j,1),uXA(i,2)-uXA(j,2)))
@table(nA,nA)
def KA(i:Nat,j:Nat)->Real:
    return kk(uaA(i),uaA(j),sq3(uXA(i,0)-uXA(j,0),uXA(i,1)-uXA(j,1),uXA(i,2)-uXA(j,2)))
@table(nA,nA,3)
def QA(i:Nat,j:Nat,k:Nat)->Real:
    return (uaA(i)*uXA(i,k)+uaA(j)*uXA(j,k))/(uaA(i)+uaA(j))
@table(2,11,11)
def WA(s:Nat,i:Nat,j:Nat)->Real:
    return sum(UCA(s,j,p)*sum(SA(p,q)*UCA(s,i,q) for q in range(nA)) for p in range(nA))-sum(WA(s,k,j)*WA(s,k,i)/WA(s,k,k) for k in range(i))
@table(2,11,nA)
def UA(s:Nat,i:Nat,p:Nat)->Real:
    return (UCA(s,i,p)-sum(WA(s,k,i)/sqrt(WA(s,k,k))*UA(s,k,p) for k in range(i)))/sqrt(WA(s,i,i))
assert all(0<WA(s,i,i) for s in range(2) for i in range(11))
@table(2,nA,nA)
def PA(s:Nat,p:Nat,q:Nat)->Real:
    return sum(UA(s,i,p)*UA(s,i,q) for i in range(11))
def HA(p:Nat,q:Nat)->Real:
    return sum(prod(qm_slopes(uaA(p),uXA(p,j),0,uaA(q),uXA(q,j),0) if j==k else qm_overlap(uaA(p),uXA(p,j),0,uaA(q),uXA(q,j),0) for j in range(3))/2 for k in range(3))-sum(ZA(j)*(KA(p,q)*(2*pi/(uaA(p)+uaA(q))*boys(0,(uaA(p)+uaA(q))*sq3(QA(p,q,0)-RA(j,0),QA(p,q,1)-RA(j,1),QA(p,q,2)-RA(j,2))))) for j in range(8))
def GA(p:Nat,q:Nat,r:Nat,s:Nat)->Real:
    return KA(p,q)*KA(r,s)*rep(uaA(p)+uaA(q),uaA(r)+uaA(s),sq3(QA(p,q,0)-QA(r,s,0),QA(p,q,1)-QA(r,s,1),QA(p,q,2)-QA(r,s,2)))
def rowA(p:Nat,q:Nat)->Real:
    @table(nA,nA)
    def t(r:Nat,s:Nat)->Real:
        return 0 if r<s else GA(p,q,r,s)
    def f(a:Nat,b:Nat)->Real:
        return sum(((PA(0,a,b)+PA(1,a,b))*(PA(0,r,s)+PA(1,r,s))-PA(0,a,s)*PA(0,b,r)-PA(1,a,s)*PA(1,b,r))*(t(s,r) if r<s else t(r,s)) for r in range(nA) for s in range(nA))
    return f(p,q)+f(q,p)
upA=show(nnA+sum((PA(0,p,q)+PA(1,p,q))*HA(p,q) for p in range(nA) for q in range(nA))+sum(rowA(p,p)/2+sum(rowA(p,q) for q in range(p)) for p in range(nA))/2)
assert all(sq3(RA(j,0),RA(j,1),RA(j,2))<2500 for j in range(8))
assert all(sq3(XA(j,0),XA(j,1),XA(j,2))<2500 for j in range(MA))
assert sum(wA(j)*exp(-alA(j)*real(200)**2) for j in range(MA))<paA(1)

def szB(i:Nat)->Nat: ...
def lsB(i:Nat)->Nat: ...
def ofB(i:Nat)->Nat: ...
def lnB(i:Nat)->Nat: ...
def chB(i:Nat)->Nat: ...
def aB(i:Nat)->Real: ...
def alB(i:Nat)->Real: ...
def qB(i:Nat)->Real: ...
def vB(i:Nat)->Real: ...
def cB(i:Nat)->Real: ...
def lB(i:Nat)->Real: ...
def uaB(i:Nat)->Real: ...
def paB(i:Nat)->Real: ...
def ncB(i:Nat,j:Nat)->Real: ...
def XB(i:Nat,j:Nat)->Real: ...
def YB(i:Nat,j:Nat)->Real: ...
def CB(i:Nat,j:Nat)->Real: ...
def yB(i:Nat,j:Nat)->Real: ...
def uXB(i:Nat,j:Nat)->Real: ...
def UCB(i:Nat,j:Nat,k:Nat)->Real: ...
def RB(i:Nat,k:Nat)->Real:
    return (real(-2.958) if k==0 else real(0.308) if k==1 else real(0)) if i==0 else (real(-0.136) if k==0 else real(-0.898) if k==1 else real(0)) if i==1 else (real(2.185) if k==0 else real(0.376) if k==1 else real(0)) if i==2 else (real(-4.101) if k==0 else real(0.673) if k==1 else real(-1.852)) if i==3 else (real(-4.101) if k==0 else real(0.673) if k==1 else real(1.852)) if i==4 else (real(0.088) if k==0 else real(-3.108) if k==1 else real(0)) if i==5 else (real(2.305) if k==0 else real(2.206) if k==1 else real(0)) if i==6 else (real(3.799) if k==0 else real(-0.502) if k==1 else real(0))
def ZB(i:Nat)->Real:
    return real(5) if i<2 else real(8) if i==2 else real(1)
MB=szB(0)
rB=szB(1)
NB=szB(2)
nB=szB(3)
assert all(0<aB(j) and 0<alB(j) for j in range(MB))
assert all(0<qB(j) and 0<vB(j) for j in range(32))
assert all(0<uaB(j) for j in range(nB))
pB=0.5-paB(1)-0.000092
assert 0<pB and 0.3<paB(0) and 0<NB and ncB(0,0)==0 and ncB(0,1)==0 and ncB(0,2)==0 and ncB(0,3)==256
def IB(n:Nat,j:Nat)->Nat:
    return lsB(ofB(n)+j)
assert all(IB(n,j)<MB and all(IB(n,k)<IB(n,j) for k in range(j)) for n in range(NB) for j in range(lnB(n)))
@table(MB)
def wB(j:Nat)->Real:
    return aB(j)/(2*alB(j))
@table(NB)
def tlB(n:Nat)->Real:
    def f(j:Nat)->Real:
        return wB(j)*far(alB(j),sq3(ncB(n,0)-XB(j,0),ncB(n,1)-XB(j,1),ncB(n,2)-XB(j,2)),1.7321*ncB(n,3))
    return sum(f(j) for j in range(MB))-sum(f(IB(n,j)) for j in range(lnB(n)))
def sB(x:Real,y:Real,z:Real)->Real:
    return max(0.0001,1/sum(cB(j)/(1+lB(j)*sq3(x-YB(j,0),y-YB(j,1),z-YB(j,2)))**2 for j in range(32)))
def loB(n:Nat,x:Real,y:Real,z:Real,h:Real,s:Real)->Nat:
    @table(lnB(n))
    def e(j:Nat)->Real:
        return aB(IB(n,j))*exp(-alB(IB(n,j))*sq3(x-XB(IB(n,j),0),y-XB(IB(n,j),1),z-XB(IB(n,j),2)))
    @table(lnB(n))
    def m(j:Nat)->Real:
        return -alB(IB(n,j))*e(j)
    @table(32)
    def o(j:Nat)->Real:
        return qB(j)*(-((1/sqrt(s+vB(j)))**2)*sof(1,1/sqrt(s+vB(j)),sq3(x-YB(j,0),y-YB(j,1),z-YB(j,2))))
    @table(8)
    def u(j:Nat)->Real:
        return ZB(j)*cm(sqrt(sq3(x-RB(j,0),y-RB(j,1),z-RB(j,2))),1.7321*h)
    return 0 if 3*h**2*abs(sum(m(j) for j in range(lnB(n)))+sum(o(j) for j in range(32))+sum(u(j) for j in range(8)))+2*h*(abs(sum(m(j)*(x-XB(IB(n,j),0)) for j in range(lnB(n)))+sum(o(j)*(x-YB(j,0)) for j in range(32))+sum(u(j)*(x-RB(j,0)) for j in range(8)))+abs(sum(m(j)*(y-XB(IB(n,j),1)) for j in range(lnB(n)))+sum(o(j)*(y-YB(j,1)) for j in range(32))+sum(u(j)*(y-RB(j,1)) for j in range(8)))+abs(sum(m(j)*(z-XB(IB(n,j),2)) for j in range(lnB(n)))+sum(o(j)*(z-YB(j,2)) for j in range(32))+sum(u(j)*(z-RB(j,2)) for j in range(8))))<sum(e(j) for j in range(lnB(n)))+sum(qB(j)*sof(0,1/sqrt(s+vB(j)),sq3(x-YB(j,0),y-YB(j,1),z-YB(j,2))) for j in range(32))+sum(ZB(j)*cv(sqrt(sq3(x-RB(j,0),y-RB(j,1),z-RB(j,2))),1.7321*h) for j in range(8))+paB(0)-1/sqrt(2*pi*s) else 1
def hiB(n:Nat,x:Real,y:Real,z:Real,h:Real)->Nat:
    @table(lnB(n))
    def d(j:Nat)->Real:
        return sq3(x-XB(IB(n,j),0),y-XB(IB(n,j),1),z-XB(IB(n,j),2))
    @table(lnB(n))
    def m(j:Nat)->Real:
        return wB(IB(n,j))*gm(alB(IB(n,j)),d(j),1.7321*h)
    return 0 if 3*h**2*abs(sum(m(j) for j in range(lnB(n))))+2*h*(abs(sum(m(j)*(x-XB(IB(n,j),0)) for j in range(lnB(n))))+abs(sum(m(j)*(y-XB(IB(n,j),1)) for j in range(lnB(n))))+abs(sum(m(j)*(z-XB(IB(n,j),2)) for j in range(lnB(n)))))<sum(wB(IB(n,j))*gv(alB(IB(n,j)),d(j),1.7321*h) for j in range(lnB(n)))+paB(1)-tlB(n) else 1
def ckB(f:Nat,t:Nat,n:Nat,x:Real,y:Real,z:Real,h:Real)->Nat:
    return 1 if f==0 else 0 if (loB(n,x,y,z,h,sB(x,y,z)) if t==0 else hiB(n,x,y,z,h))==0 else sum(ckB(f-1,t,n,x+h*i-h/2,y+h*j-h/2,z+h*k-h/2,h/2) for i in range(2) for j in range(2) for k in range(2))
assert all(all(n<chB(n)+4*i+2*j+k and chB(n)+4*i+2*j+k<NB and ncB(chB(n)+4*i+2*j+k,0)==ncB(n,0)+ncB(n,3)*i-ncB(n,3)/2 and ncB(chB(n)+4*i+2*j+k,1)==ncB(n,1)+ncB(n,3)*j-ncB(n,3)/2 and ncB(chB(n)+4*i+2*j+k,2)==ncB(n,2)+ncB(n,3)*k-ncB(n,3)/2 and ncB(chB(n)+4*i+2*j+k,3)==ncB(n,3)/2 for i in range(2) for j in range(2) for k in range(2)) for n in range(NB) for t in range(min(chB(n),1)))
assert all(0<chB(n) or ckB(40,t,n,ncB(n,0),ncB(n,1),ncB(n,2),ncB(n,3))==0 for n in range(NB) for t in range(2))
@table(MB,MB)
def DhB(i:Nat,j:Nat)->Real:
    return 0 if i<j else rep(alB(i),alB(j),sq3(XB(i,0)-XB(j,0),XB(i,1)-XB(j,1),XB(i,2)-XB(j,2)))/(4*pi*pB)
def DB(i:Nat,j:Nat)->Real:
    return DhB(j,i) if i<j else DhB(i,j)
@table(rB,MB)
def EB(k:Nat,i:Nat)->Real:
    return sum(DB(i,j)*CB(k,j) for j in range(MB))
@table(rB,rB)
def CEB(k:Nat,l:Nat)->Real:
    return sum(CB(k,j)*EB(l,j) for j in range(MB))
@table(rB,MB)
def FB(k:Nat,i:Nat)->Real:
    return EB(k,i)-(yB(k,i)+sum(CEB(k,l)*yB(l,i) for l in range(rB)))/2
def bB(i:Nat)->Real:
    return aB(i)*sqrt(alB(i)/pi)**3
assert psd(MB,lambda i,j:(1/bB(i) if i==j else 0)-DB(i,j)+sum(FB(k,i)*yB(k,j)+yB(k,i)*FB(k,j) for k in range(rB)))
@table(MB,MB)
def OB(i:Nat,j:Nat)->Real:
    return ov(alB(i),alB(j),sq3(XB(i,0)-XB(j,0),XB(i,1)-XB(j,1),XB(i,2)-XB(j,2)))
trB=sum(CB(k,i)*OB(i,j)*CB(k,j) for k in range(rB) for i in range(MB) for j in range(MB))
JB=sum(qB(i)*sof(0,1/sqrt(vB(i)+vB(j)),sq3(YB(i,0)-YB(j,0),YB(i,1)-YB(j,1),YB(i,2)-YB(j,2)))*qB(j) for i in range(32) for j in range(32))/2
nnB=sum(ZB(i)*ZB(j)/sqrt(sum((RB(i,k)-RB(j,k))**2 for k in range(3))) for i in range(8) for j in range(i))
lowB=show(nnB-JB-22*paB(0)-2*trB)
@table(nB,nB)
def SB(i:Nat,j:Nat)->Real:
    return ov(uaB(i),uaB(j),sq3(uXB(i,0)-uXB(j,0),uXB(i,1)-uXB(j,1),uXB(i,2)-uXB(j,2)))
@table(nB,nB)
def KB(i:Nat,j:Nat)->Real:
    return kk(uaB(i),uaB(j),sq3(uXB(i,0)-uXB(j,0),uXB(i,1)-uXB(j,1),uXB(i,2)-uXB(j,2)))
@table(nB,nB,3)
def QB(i:Nat,j:Nat,k:Nat)->Real:
    return (uaB(i)*uXB(i,k)+uaB(j)*uXB(j,k))/(uaB(i)+uaB(j))
@table(2,11,11)
def WB(s:Nat,i:Nat,j:Nat)->Real:
    return sum(UCB(s,j,p)*sum(SB(p,q)*UCB(s,i,q) for q in range(nB)) for p in range(nB))-sum(WB(s,k,j)*WB(s,k,i)/WB(s,k,k) for k in range(i))
@table(2,11,nB)
def UB(s:Nat,i:Nat,p:Nat)->Real:
    return (UCB(s,i,p)-sum(WB(s,k,i)/sqrt(WB(s,k,k))*UB(s,k,p) for k in range(i)))/sqrt(WB(s,i,i))
assert all(0<WB(s,i,i) for s in range(2) for i in range(11))
@table(2,nB,nB)
def PB(s:Nat,p:Nat,q:Nat)->Real:
    return sum(UB(s,i,p)*UB(s,i,q) for i in range(11))
def HB(p:Nat,q:Nat)->Real:
    return sum(prod(qm_slopes(uaB(p),uXB(p,j),0,uaB(q),uXB(q,j),0) if j==k else qm_overlap(uaB(p),uXB(p,j),0,uaB(q),uXB(q,j),0) for j in range(3))/2 for k in range(3))-sum(ZB(j)*(KB(p,q)*(2*pi/(uaB(p)+uaB(q))*boys(0,(uaB(p)+uaB(q))*sq3(QB(p,q,0)-RB(j,0),QB(p,q,1)-RB(j,1),QB(p,q,2)-RB(j,2))))) for j in range(8))
def GB(p:Nat,q:Nat,r:Nat,s:Nat)->Real:
    return KB(p,q)*KB(r,s)*rep(uaB(p)+uaB(q),uaB(r)+uaB(s),sq3(QB(p,q,0)-QB(r,s,0),QB(p,q,1)-QB(r,s,1),QB(p,q,2)-QB(r,s,2)))
def rowB(p:Nat,q:Nat)->Real:
    @table(nB,nB)
    def t(r:Nat,s:Nat)->Real:
        return 0 if r<s else GB(p,q,r,s)
    def f(a:Nat,b:Nat)->Real:
        return sum(((PB(0,a,b)+PB(1,a,b))*(PB(0,r,s)+PB(1,r,s))-PB(0,a,s)*PB(0,b,r)-PB(1,a,s)*PB(1,b,r))*(t(s,r) if r<s else t(r,s)) for r in range(nB) for s in range(nB))
    return f(p,q)+f(q,p)
upB=show(nnB+sum((PB(0,p,q)+PB(1,p,q))*HB(p,q) for p in range(nB) for q in range(nB))+sum(rowB(p,p)/2+sum(rowB(p,q) for q in range(p)) for p in range(nB))/2)
assert all(sq3(RB(j,0),RB(j,1),RB(j,2))<2500 for j in range(8))
assert all(sq3(XB(j,0),XB(j,1),XB(j,2))<2500 for j in range(MB))
assert sum(wB(j)*exp(-alB(j)*real(200)**2) for j in range(MB))<paB(1)

assert (-60.889)<lowA-upB and upA-lowB<(59.972)
```

The certificate's arrays, by value or by size: szA = [3259, 20, 12345, 86]; lsA: 1037053; ofA: 12345; paA = [0.808, 0.073]; CA: 20 × 3259; yA: 20 × 3259; lnA: 12345; chA: 12345; aA: 3259; alA: 3259; qA: 32; vA: 32; cA: 32; lA: 32; uaA: 86; ncA: 12345 × 4; XA: 3259 × 3; YA: 32 × 3; uXA: 86 × 3; UCA: 2 × 11 × 86; szB = [3259, 14, 11705, 86]; lsB: 1063512; ofB: 11705; paB = [0.956, 0.073]; CB: 14 × 3259; yB: 14 × 3259; lnB: 11705; chB: 11705; aB: 3259; alB: 3259; qB: 32; vB: 32; cB: 32; lB: 32; uaB: 86; ncB: 11705 × 4; XB: 3259 × 3; YB: 32 × 3; uXB: 86 × 3; UCB: 2 × 11 × 86.

The calls to `show` printed:

```text
[-187.5209763978792911561664 +/- 3.04e-23]
[-126.0725824731831575421001 +/- 4.93e-23]
[-186.0410717380930141709929 +/- 7.88e-24]
[-126.6349743168209721511284 +/- 1.65e-23]
```

## Proof

Comments that start with `-->` or `/->` are Lean's own output: what is new in the first goal and its hypotheses before the next tactic, apart from very long entries. In them, … is a subterm that hasn't changed since that goal or hypothesis was last shown.

```lean
-- Left out here: 1232 repetitive declarations (Config, unit, unitOf, …, admits_confined).
section
noncomputable section
open QM Real Finset Numerics
lemma fb_eq (n x) : fb n x=boys n x := by
  unfold fb
  --> ⊢ (if x < 1e-3 then boys n x else if n = 0 then fz √x else if n = 1 then (fz √x - rexp (-x)) / (2 * x) else boys n x) = boys n x
  by_cases h:x<0.001
  --> h : x < 1e-3
  · rw [if_pos h]
  --> h : ¬x < 1e-3
  have p:0<x := by linarith
  have q:=sqrt_pos.2 p
  --> q : 0 < √x
  have z:fz (√x)=boys 0 x := by
    have a:=softCoulomb_eq_boys 1 (√x)
    --> a : softCoulomb 1 √x = 2 * 1 / √π * boys 0 (1 ^ 2 * √x ^ 2)
    rw [softCoulomb_eq_erf _ q.ne'] at a
    --> a : erf (1 * √x) / √x = 2 * 1 / √π * boys 0 (1 ^ 2 * √x ^ 2)
    simp only [one_mul,one_pow,sq_sqrt p.le] at a
    --> a : erf √x / √x = 2 * 1 / √π * boys 0 x
    rw [fz,a]; /-> ⊢ 2 * 1 / √π * boys 0 x * √π / 2 = boys 0 x -/ field_simp
  rw [if_neg h,z]; split_ifs with a b
  --> a : n = 0  ⊢ boys 0 x = boys n x
  · rw [a]
  --> a : ¬n = 0;  b : n = 1  ⊢ (boys 0 x - rexp (-x)) / (2 * x) = boys n x
  · have k:=boys_succ 0 x
    --> k : (2 * ↑0 + 1) * boys 0 x = 2 * x * boys (0 + 1) x + rexp (-x)
    rw [b,div_eq_iff (by positivity)]; norm_num at k; /-> k : boys 0 x = 2 * x * boys 1 x + rexp (-x)  ⊢ boys 0 x - rexp (-x) = boys 1 x * (2 * x) -/ linarith
  --> a : ¬n = 0;  b : ¬n = 1  ⊢ boys n x = boys n x
  · rfl
def gs (a:ℝ) (A x:Space) := exp (-a*‖x-A‖^2)
def pt (f:ℕ→ℝ) : Space := !₂[f 0,f 1,f 2]
def ds (A B:Space) := sq3 (A 0-B 0) (A 1-B 1) (A 2-B 2)
lemma ds_eq (A B) : ds A B=‖A-B‖^2 := by
  rw [EuclideanSpace.norm_sq_eq]; simp [ds,sq3,Fin.sum_univ_three,←sq]
lemma gs_gto (a A) : gs a A=gto a A 0 := by ext x; simp [gs,gto]
lemma gs_h (a A x) : gs a A x=hermiteGauss a 0 (A-x) := by rw [hermiteGauss_zero,norm_sub_rev,gs]
lemma gs_t {a} (h:0<a) (A) : Trial (gs a A) := by unfold gs; fun_prop (disch:=positivity)
lemma hc0 (p A B) : hermiteCoulomb 0 p 0 (A-B)=boys 0 (p*ds A B) := by
  rw [show (0:Fin 3→ℕ)=![0,0,0] by decide,hermiteCoulomb_zero]; /-> ⊢ (-2 * p) ^ 0 * boys 0 (p * ((A - B).ofLp 0 ^ 2 + (A - B).ofLp 1 ^ 2 + (A - B).ofLp 2 ^ 2)) = boys 0 (p * ds A B) -/ simp [ds,sq3,sq]
variable {a b:ℝ} {A B:Space}
lemma gs_rep (ha:0<a) (hb:0<b) : ∫ x,∫ y,gs a A x*gs b B y/‖x-y‖=rep a b (ds A B) := by
  simp only [gs_h]; rw [hermiteGauss_repulsion ha hb]; /-> ⊢ 2 * π ^ 2 * √(π / (a + b)) / (a * b) * ((-1) ^ (0 0 + 0 1 + 0 2) * hermiteCoulomb 0 (a * b / (a + b)) (0 + 0) (A - B)) = rep a b (ds A B) -/ simp [hc0,rep,fb_eq]
lemma gs_mul (ha:0<a) (hb:0<b) (x) : gs a A x*gs b B x=kk a b (ds A B)*gs (a+b) (productCentre a A b B) x := by
  simp only [gs,kk,←exp_add,←ds_eq,ds,sq3,productCentre]; congr 1; field_simp; ring
lemma gs_ov (ha:0<a) (hb:0<b) : ∫ x,gs a A x*gs b B x=ov a b (ds A B) := by
  simp only [gs_gto]; rw [gto_overlap (by positivity)]
  --> ⊢ ∏ k, qm_overlap a (A.ofLp k) (0 k) b (B.ofLp k) (0 k) = ov a b (ds A B)
  simp [Fin.prod_univ_three,qm_overlap,qm_product,qm_expansion,ov,kk,ds,sq3,mul_add,exp_add,←sq]; /-> ⊢ rexp (-(a * b / (a + b) * (A.ofLp 0 - B.ofLp 0) ^ 2)) * √(π / (a + b)) * (rexp (-(a * b / (a + b) * (A.ofLp 1 - B.ofLp 1) ^ 2)) * √(π / (a + b))) * (rexp (-(a * b / (a + b) * (A.ofLp 2 - B.ofLp 2) ^ 2)) * √(π / (a + b))) = rexp (-(a * b / (a + b) * (A.ofLp 0 - B.ofLp 0) ^ 2)) * rexp (-(a * b / (a + b) * (A.ofLp 1 - B.ofLp 1) ^ 2)) * rexp (-(a * b / (a + b) * (A.ofLp 2 - B.ofLp 2) ^ 2)) * √(π / (a + b)) ^ 3 -/ ring
lemma gs_c (ha:0<a) (hb:0<b) (C) : ∫ x,1/‖x-C‖*(gs a A x*gs b B x)=kk a b (ds A B)*(2*π/(a+b)*boys 0 ((a+b)*ds (productCentre a A b B) C)) := by
  simp only [gs_mul ha hb,mul_left_comm _ (kk _ _ _),integral_const_mul]
  --> ⊢ kk a b (ds A B) * ∫ (a_1 : Space), 1 / ‖a_1 - C‖ * gs (a + b) (productCentre a A b B) a_1 = …
  simp only [gs_h]; /-> ⊢ kk a b (ds A B) * ∫ (a_1 : Space), 1 / ‖a_1 - C‖ * hermiteGauss (a + b) 0 (productCentre a A b B - a_1) = … -/ rw [hermiteGauss_coulomb (by positivity),hc0]
lemma gs_4 {c d C D} (ha:0<a) (hb:0<b) (hc:0<c) (hd:0<d) : ∫ x,∫ y,(gs a A*gs b B) x*(gs c C*gs d D) y/‖x-y‖=kk a b (ds A B)*kk c d (ds C D)*rep (a+b) (c+d) (ds (productCentre a A b B) (productCentre c C d D)) := by
  rw [←gs_rep (by positivity) (by positivity)]
  --> ⊢ … = kk a b (ds A B) * kk c d (ds C D) * ∫ (x : Space) (y : Space), gs (a + b) (productCentre a A b B) x * gs (c + d) (productCentre c C d D) y / ‖x - y‖
  simp only [Pi.mul_apply,gs_mul ha hb,gs_mul hc hd,←integral_const_mul]
  --> ⊢ ∫ (x : Space) (y : Space), kk a b (ds A B) * … * (kk c d (ds C D) * …) / ‖x - y‖ = ∫ (a_1 : Space) (a_2 : Space), kk a b (ds A B) * kk c d (ds C D) * (gs (a + b) (productCentre a A b B) a_1 * gs (c + d) (productCentre c C d D) a_2 / ‖a_1 - a_2‖)
  congr; ext x; congr; ext y; /-> x y : Space  ⊢ … = kk a b (ds A B) * kk c d (ds C D) * (gs (a + b) (productCentre a A b B) x * gs (c + d) (productCentre c C d D) y / ‖x - y‖) -/ ring
lemma poin (ha:0<a) (A) {u} (h:Test u) : ∫ x,gs a A x*u x^2 ≤ √(a/π)^3*(∫ x,gs a A x*u x)^2+(∫ x,gs a A x*gradSq u x)/(2*a) := by
  have H:=gaussian_poincare ha A 1 h.trial
  --> H : (2 * a * ↑1 * ∫ (x : Space), rexp (-a * ‖x - A‖ ^ 2) * u x ^ 2) - ∑ m ∈ shellsBelow 1, 2 * a * (↑1 - ↑(m 0) - ↑(m 1) - ↑(m 2)) * (∫ (x : Space), oscillatorState (fun x => a) A m x * rexp (-(a / 2) * ‖x - A‖ ^ 2) * u x) ^ 2 ≤ ∫ (x : Space), rexp (-a * ‖x - A‖ ^ 2) * gradSq u x
  have e (x) : oscillatorState (fun _=>a) A ![0,0,0] x*exp (-(a/2)*‖x-A‖^2)*u x=√(√(a/π))^3*(gs a A x*u x) := by
    have : gs a A x=(∏ k,exp (-(a/2)*(x k-A k)^2))*exp (-(a/2)*‖x-A‖^2) := by
      simp only [gs,Fin.prod_univ_three,←exp_add,←ds_eq,ds,sq3]; congr 1; ring
    rw [this]; simp [oscillatorState,oscillatorMode,Fin.prod_univ_three]; /-> ⊢ √√(a / π) * rexp (-(a / 2 * (x.ofLp 0 - A.ofLp 0) ^ 2)) * (√√(a / π) * rexp (-(a / 2 * (x.ofLp 1 - A.ofLp 1) ^ 2))) * (√√(a / π) * rexp (-(a / 2 * (x.ofLp 2 - A.ofLp 2) ^ 2))) * rexp (-(a / 2 * ‖x - A‖ ^ 2)) * u x = √√(a / π) ^ 3 * (rexp (-(a / 2 * (x.ofLp 0 - A.ofLp 0) ^ 2)) * rexp (-(a / 2 * (x.ofLp 1 - A.ofLp 1) ^ 2)) * rexp (-(a / 2 * (x.ofLp 2 - A.ofLp 2) ^ 2)) * rexp (-(a / 2 * ‖x - A‖ ^ 2)) * u x) -/ ring
  --> e : ∀ (x : Space), oscillatorState (fun x => a) A ![0, 0, 0] x * rexp (-(a / 2) * ‖x - A‖ ^ 2) * u x = √√(a / π) ^ 3 * (gs a A x * u x)
  simp only [sum_shellsBelow,sum_range_one,Nat.sub_zero,e,integral_const_mul] at H
  --> H : … - 2 * a * (↑1 - ↑(![0, 0, 0] 0) - ↑(![0, 0, 0] 1) - ↑(![0, 0, 0] 2)) * (√√(a / π) ^ 3 * ∫ (a_1 : Space), gs a A a_1 * u a_1) ^ 2 ≤ …
  rw [mul_pow,pow_right_comm,sq_sqrt (sqrt_nonneg _)] at H
  --> H : … - … * (√(a / π) ^ 3 * (∫ (a_1 : Space), gs a A a_1 * u a_1) ^ 2) ≤ …
  rw [←sub_le_iff_le_add',le_div_iff₀ (by positivity)]
  --> ⊢ ((∫ (x : Space), gs a A x * u x ^ 2) - …) * (2 * a) ≤ ∫ (x : Space), gs a A x * gradSq u x
  generalize √(a/π)=t at *
  --> t : ℝ;  e : ∀ (x : Space), … = √t ^ 3 * (gs a A x * u x);  H : … - … * (t ^ 3 * …) ≤ …
  --> ⊢ ((∫ (x : Space), gs a A x * u x ^ 2) - t ^ 3 * (∫ (x : Space), gs a A x * u x) ^ 2) * (2 * a) ≤ …
  simp [gs] at H ⊢; /-> H : 2 * a * ∫ (x : Space), rexp (-(a * ‖x - A‖ ^ 2)) * u x ^ 2 ≤ (∫ (x : Space), rexp (-(a * ‖x - A‖ ^ 2)) * gradSq u x) + 2 * a * (t ^ 3 * (∫ (a_1 : Space), rexp (-(a * ‖a_1 - A‖ ^ 2)) * u a_1) ^ 2)  ⊢ ((∫ (x : Space), rexp (-(a * ‖x - A‖ ^ 2)) * u x ^ 2) - t ^ 3 * (∫ (x : Space), rexp (-(a * ‖x - A‖ ^ 2)) * u x) ^ 2) * (2 * a) ≤ ∫ (x : Space), rexp (-(a * ‖x - A‖ ^ 2)) * gradSq u x -/ linarith
lemma etan (a d e:ℝ) : exp (-a*d)+ -a*exp (-a*d)*(e-d) ≤ exp (-a*e) := by
  rw [show -a*e= -a*d+ -a*(e-d) by ring,exp_add]
  nlinarith [add_one_le_exp (-a*(e-d)),exp_pos (-a*d)]
lemma sof0 (m A B) : softCoulomb m ‖A-B‖=sof 0 m (ds A B) := by simp [softCoulomb_eq_boys,sof,fb_eq,ds_eq]
lemma stan {m:ℝ} (h:0≤ m) (d e) : sof 0 m d+ -(m^2)*sof 1 m d*(e-d) ≤ sof 0 m e := by
  have : boys 0 (m^2*d)+(-(m^2)*(e-d))*boys 1 (m^2*d) ≤ boys 0 (m^2*e) := by
    unfold boys
    rw [←intervalIntegral.integral_const_mul,←intervalIntegral.integral_add]
    apply intervalIntegral.integral_mono zero_le_one
    --> ⊢ IntervalIntegrable (fun u => u ^ (2 * 0) * rexp (-(m ^ 2 * d) * u ^ 2) + -m ^ 2 * (e - d) * (u ^ (2 * 1) * rexp (-(m ^ 2 * d) * u ^ 2))) volume 0 1
    any_goals exact Continuous.intervalIntegrable (by fun_prop) _ _
    --> ⊢ (fun u => u ^ (2 * 0) * rexp (-(m ^ 2 * d) * u ^ 2) + -m ^ 2 * (e - d) * (u ^ (2 * 1) * rexp (-(m ^ 2 * d) * u ^ 2))) ≤ fun u => u ^ (2 * 0) * rexp (-(m ^ 2 * e) * u ^ 2)
    intro t; have:=etan (m^2*t^2) d e; ring_nf at this ⊢; /-> t : ℝ;  this : m ^ 2 * t ^ 2 * d * rexp (-(m ^ 2 * t ^ 2 * d)) - m ^ 2 * t ^ 2 * rexp (-(m ^ 2 * t ^ 2 * d)) * e + rexp (-(m ^ 2 * t ^ 2 * d)) ≤ rexp (-(m ^ 2 * t ^ 2 * e))  ⊢ m ^ 2 * t ^ 2 * d * rexp (-(m ^ 2 * t ^ 2 * d)) - m ^ 2 * t ^ 2 * rexp (-(m ^ 2 * t ^ 2 * d)) * e + rexp (-(m ^ 2 * t ^ 2 * d)) ≤ rexp (-(m ^ 2 * t ^ 2 * e)) -/ linarith
  have:=mul_le_mul_of_nonneg_left this (by positivity:0≤2*m/√π)
  --> this : 2 * m / √π * (boys 0 (m ^ 2 * d) + -m ^ 2 * (e - d) * boys 1 (m ^ 2 * d)) ≤ 2 * m / √π * boys 0 (m ^ 2 * e)
  simp only [sof,fb_eq]; /-> ⊢ 2 * m / √π * boys 0 (m ^ 2 * d) + -m ^ 2 * (2 * m / √π * boys 1 (m ^ 2 * d)) * (e - d) ≤ 2 * m / √π * boys 0 (m ^ 2 * e) -/ linarith
lemma farle {r s h:ℝ} (ha:0<a) (r0:0≤ r) (s0:0≤ s) (H:|s-r|≤ h) : exp (-a*s^2)≤ far a (r^2) h := by
  simp only [far,sqrt_sq r0,exp_le_exp,neg_mul,neg_le_neg_iff]
  --> ⊢ a * max (r - h) 0 ^ 2 ≤ a * s ^ 2
  gcongr; /-> ⊢ max (r - h) 0 ≤ s -/ exact max_le (by linarith [abs_le.1 H]) s0
lemma gtan {r s h:ℝ} (ha:0<a) (r0:0≤ r) (s0:0≤ s) (H:|s-r|≤ h) : gv a (r^2) h+gm a (r^2) h*(s^2-r^2)≤ -exp (-a*s^2) := by
  simp only [gv,gm,sqrt_sq r0]; split_ifs
  swap; /-> h✝ : ¬a * (2 * r * h + h * h) < 1.01  ⊢ -far a (r ^ 2) h + 0 * (s ^ 2 - r ^ 2) ≤ -rexp (-a * s ^ 2) -/ linarith [farle ha r0 s0 H]
  --> h✝ : a * (2 * r * h + h * h) < 1.01
  --> ⊢ -rexp (-a * r ^ 2) * (rexp (a * (2 * r * h + h * h)) - a * (2 * r * h + h * h)) + a * rexp (-a * r ^ 2) * (s ^ 2 - r ^ 2) ≤ -rexp (-a * s ^ 2)
  obtain ⟨l,u⟩:=abs_le.1 H
  --> l : -h ≤ s - r;  u : s - r ≤ h
  have h0:0≤ h := by linarith
  have mono (t y:ℝ) (h:0≤ t) (k:t≤ y) : exp t-t≤ exp y-y := by
    have:=etan (-1) t y; simp at this; /-> this : rexp t + rexp t * (y - t) ≤ rexp y -/ nlinarith [one_le_exp h]
  have k (t y:ℝ) (h:|t|≤ y) : exp t-t≤ exp y-y := by
    rcases le_total 0 t with p|p
    --> p : 0 ≤ t
    · exact mono _ _ p (abs_le.1 h).2
    --> p : t ≤ 0
    · have:=sinh_le_self_iff.2 p; rw [sinh_eq] at this
      --> this : (rexp t - rexp (-t)) / 2 ≤ t
      linarith [mono (-t) y (by linarith) (by linarith [abs_le.1 h])]
  have:=mul_le_mul_of_nonneg_left (k (-a*(s^2-r^2)) (a*(2*r*h+h*h)) (by
    --> ⊢ |-a * (s ^ 2 - r ^ 2)| ≤ a * (2 * r * h + h * h)
    rw [abs_mul,abs_neg,abs_of_pos ha]; gcongr; rw [abs_le]; constructor <;> nlinarith [sq_nonneg (s-r)])) (exp_pos (-a*r^2)).le
  --> this : rexp (-a * r ^ 2) * (rexp (-a * (s ^ 2 - r ^ 2)) - -a * (s ^ 2 - r ^ 2)) ≤ rexp (-a * r ^ 2) * (rexp (a * (2 * r * h + h * h)) - a * (2 * r * h + h * h))
  rw [show -a*s^2= -a*r^2+ -a*(s^2-r^2) by ring,exp_add]; /-> ⊢ … ≤ -(rexp (-a * r ^ 2) * rexp (-a * (s ^ 2 - r ^ 2))) -/ linarith
lemma ctan {r s h:ℝ} (H:|s-r|≤ h) : cv r h+cm r h*(s^2-r^2)≤1e-6*(1/s^2)-1/s := by
  simp only [cv,cm]; split_ifs with c
  --> c : r < max (1.3 * h) 4e-6  ⊢ -250000 + 0 * (s ^ 2 - r ^ 2) ≤ 1e-6 * (1 / s ^ 2) - 1 / s
  · rw [←one_div_pow]; push_cast; /-> ⊢ -250000 + 0 * (s ^ 2 - r ^ 2) ≤ 1e-6 * (1 / s) ^ 2 - 1 / s -/ nlinarith [sq_nonneg (1/s-500000)]
  --> c : ¬r < max (1.3 * h) 4e-6
  --> ⊢ -1 / r - 1.5 * h ^ 2 / (r ^ 2 * (r - h)) + 1 / (2 * r ^ 3) * (s ^ 2 - r ^ 2) ≤ 1e-6 * (1 / s ^ 2) - 1 / s
  obtain ⟨l,u⟩:=abs_le.1 H
  --> l : -h ≤ s - r;  u : s - r ≤ h
  obtain ⟨c,d⟩:=max_le_iff.1 (not_lt.1 c)
  --> c : 1.3 * h ≤ r;  d : 4e-6 ≤ r
  have r0:0<r := by linarith
  have s0:0<s := by linarith
  have q:0<r-h := by linarith
  have e:1/s=1/r-1/(2*r^3)*(s^2-r^2)+(s-r)^2/r^2*(0.5/r+1/s) := by field_simp; /-> ⊢ r ^ 3 * 2 = s * (r ^ 2 * 2 - (s ^ 2 - r ^ 2)) + 2 * (s - r) ^ 2 * (s * 0.5 + r) -/ ring
  have : (s-r)^2/r^2*(0.5/r+1/s)≤ h^2/r^2*(0.5/(r-h)+1/(r-h)) := by
    have:=sq_le_sq' l u
    --> this : (s - r) ^ 2 ≤ h ^ 2
    gcongr ?_/_*(_/?_+_/?_) <;> linarith
  have f:h^2/r^2*(0.5/(r-h)+1/(r-h))=1.5*h^2/(r^2*(r-h)) := by field_simp; /-> ⊢ h ^ 2 * (0.5 + 1) = h ^ 2 * 1.5 -/ ring
  rw [neg_div]; /-> ⊢ -(1 / r) - 1.5 * h ^ 2 / (r ^ 2 * (r - h)) + 1 / (2 * r ^ 3) * (s ^ 2 - r ^ 2) ≤ 1e-6 * (1 / s ^ 2) - 1 / s -/ linarith [(by positivity:(0:ℝ)≤1/s^2)]
def Bx (c:Space) (h:ℝ) (x:Space) := |x 0-c 0|≤ h ∧ |x 1-c 1|≤ h ∧ |x 2-c 2|≤ h
lemma Bx.sq {c h x} (H:Bx c h x) : ds x c≤3*h^2 := by
  have f (t:ℝ) (k:|t|≤ h):=sq_le_sq' (abs_le.1 k).1 (abs_le.1 k).2
  --> f : ∀ (t : ℝ), |t| ≤ h → t ^ 2 ≤ h ^ 2
  simp only [ds,sq3]; /-> ⊢ (x.ofLp 0 - c.ofLp 0) * (x.ofLp 0 - c.ofLp 0) + (x.ofLp 1 - c.ofLp 1) * (x.ofLp 1 - c.ofLp 1) + (x.ofLp 2 - c.ofLp 2) * (x.ofLp 2 - c.ofLp 2) ≤ 3 * h ^ 2 -/ linarith [f _ H.1,f _ H.2.1,f _ H.2.2]
lemma Bx.r {c h x} (H:Bx c h x) (A) : |‖x-A‖-‖c-A‖|≤1.7321*h := by
  refine (abs_norm_sub_norm_le _ _).trans ?_
  --> ⊢ ‖x - A - (c - A)‖ ≤ 1.7321 * h
  have:=H.sq; have h0:=(abs_nonneg _).trans H.1
  --> this : ds x c ≤ 3 * h ^ 2;  h0 : 0 ≤ h
  rw [ds_eq] at this; rw [sub_sub_sub_cancel_right]
  --> this : ‖x - c‖ ^ 2 ≤ 3 * h ^ 2  ⊢ ‖x - c‖ ≤ 1.7321 * h
  apply le_of_sq_le_sq _ (by positivity); /-> ⊢ ‖x - c‖ ^ 2 ≤ (1.7321 * h) ^ 2 -/ nlinarith [sq_nonneg h]
def lin (c x:Space) (m p q r:ℝ) := m*ds x c+2*(p*(x 0-c 0)+q*(x 1-c 1)+r*(x 2-c 2))
lemma Bx.l {c h x} (H:Bx c h x) {m p q r v} (k:3*h^2*|m|+2*h*(|p|+|q|+|r|)<v) : 0≤ v+lin c x m p q r := by
  have f (p:ℝ) {t h:ℝ} (k:|t|≤ h) : -(|p| * h)≤ p*t := by
    have:=neg_abs_le (p*t); rw [abs_mul] at this; /-> this : -(|p| * |t|) ≤ p * t -/ nlinarith [abs_nonneg p]
  have s:|ds x c|≤3*h^2 := by rw [abs_of_nonneg (by rw [ds_eq]; positivity)]; /-> ⊢ ds x c ≤ 3 * h ^ 2 -/ exact H.sq
  unfold lin; /-> ⊢ 0 ≤ v + (m * ds x c + 2 * (p * (x.ofLp 0 - c.ofLp 0) + q * (x.ofLp 1 - c.ofLp 1) + r * (x.ofLp 2 - c.ofLp 2))) -/ linarith [f p H.1,f q H.2.1,f r H.2.2,f m s]
lemma sl (n:ℕ) (X:ℕ→ℕ→ℝ) (c:ℕ→ℝ) (x:Space) (v m f:ℕ→ℝ) (H:∀ j<n,v j+m j*(ds x (pt (X j))-ds (pt c) (pt (X j)))≤ f j) :
    ∑ j∈range n,v j+lin (pt c) x (∑ j∈range n,m j) (∑ j∈range n,m j*(c 0-X j 0)) (∑ j∈range n,m j*(c 1-X j 1)) (∑ j∈range n,m j*(c 2-X j 2))≤∑ j∈range n,f j := by
  simp only [lin,sum_mul,mul_sum,←sum_add_distrib]
  --> ⊢ ∑ x_1 ∈ range n, (v x_1 + (m x_1 * ds x (pt c) + 2 * (m x_1 * (c 0 - X x_1 0) * (x.ofLp 0 - (pt c).ofLp 0) + m x_1 * (c 1 - X x_1 1) * (x.ofLp 1 - (pt c).ofLp 1) + m x_1 * (c 2 - X x_1 2) * (x.ofLp 2 - (pt c).ofLp 2)))) ≤ ∑ j ∈ range n, f j
  refine sum_le_sum fun j hj=>le_of_eq_of_le ?_ (H j (mem_range.1 hj))
  --> j : ℕ;  hj : j ∈ range n
  --> ⊢ v j + (m j * ds x (pt c) + 2 * (m j * (c 0 - X j 0) * (x.ofLp 0 - (pt c).ofLp 0) + m j * (c 1 - X j 1) * (x.ofLp 1 - (pt c).ofLp 1) + m j * (c 2 - X j 2) * (x.ofLp 2 - (pt c).ofLp 2))) = v j + m j * (ds x (pt (X j)) - ds (pt c) (pt (X j)))
  simp [ds,sq3,pt]; ring
lemma Bx.split {a b c h x} (H:Bx (pt (vec a b c)) h x) : ∃ i:ℕ,i<2 ∧ ∃ j:ℕ,j<2 ∧ ∃ k:ℕ,k<2 ∧ Bx (pt (vec (a+h*i-h/2) (b+h*j-h/2) (c+h*k-h/2))) (h/2) x := by
  have f {t a:ℝ} (k:|t-a|≤ h) : ∃ i:ℕ,i<2 ∧ |t-(a+h*i-h/2)|≤ h/2 := by
    rw [abs_le] at k
    --> k : -h ≤ t - a ∧ t - a ≤ h
    rcases le_total t a with p|p
    --> p : t ≤ a
    · exact ⟨0,by simp,by rw [abs_le]; push_cast; /-> ⊢ -(h / 2) ≤ t - (a + h * 0 - h / 2) ∧ t - (a + h * 0 - h / 2) ≤ h / 2 -/ constructor <;> linarith⟩
    --> p : a ≤ t
    · exact ⟨1,by simp,by rw [abs_le]; push_cast; /-> ⊢ -(h / 2) ≤ t - (a + h * 1 - h / 2) ∧ t - (a + h * 1 - h / 2) ≤ h / 2 -/ constructor <;> linarith⟩
  obtain ⟨i,a,b⟩:=f H.1; obtain ⟨j,c,d⟩:=f H.2.1; obtain ⟨k,e,g⟩:=f H.2.2
  --> H : Bx (pt (vec a✝ b✝ c✝)) h x;  i : ℕ;  a : i < 2
  --> b : |x.ofLp 0 - ((pt (vec a✝ b✝ c✝)).ofLp 0 + h * ↑i - h / 2)| ≤ h / 2;  j : ℕ;  c : j < 2
  --> d : |x.ofLp 1 - ((pt (vec a✝ b✝ c✝)).ofLp 1 + h * ↑j - h / 2)| ≤ h / 2;  k : ℕ;  e : k < 2
  --> g : |x.ofLp 2 - ((pt (vec a✝ b✝ c✝)).ofLp 2 + h * ↑k - h / 2)| ≤ h / 2
  --> ⊢ ∃ i < 2, ∃ j < 2, ∃ k < 2, Bx (pt (vec (a✝ + h * ↑i - h / 2) (b✝ + h * ↑j - h / 2) (c✝ + h * ↑k - h / 2))) (h / 2) x
  exact ⟨i,a,j,c,k,e,b,d,g⟩
lemma subl {n M:ℕ} {I:ℕ→ℕ} (H:∀ j<n,I j<M ∧ ∀ k<j,I k<I j) (f:ℕ→ℝ) (h:∀ j<M,0≤ f j) : ∑ j∈range n,f (I j)≤∑ j∈range M,f j := by
  rw [←sum_image (g:=I) (f:=f)]
  --> ⊢ ∑ x ∈ image I (range n), f x ≤ ∑ j ∈ range M, f j
  · exact sum_le_sum_of_subset_of_nonneg (image_subset_iff.2 fun j hj=>mem_range.2 (H j (mem_range.1 hj)).1) fun j hj _=>h j (mem_range.1 hj)
  --> ⊢ Set.InjOn I ↑(range n)
  · intro i hi j hj e
    --> i : ℕ;  hi : i ∈ ↑(range n);  j : ℕ;  hj : j ∈ ↑(range n);  e : I i = I j  ⊢ i = j
    have:=(H i (by simpa using hi)).2 j; have:=(H j (by simpa using hj)).2 i; /-> this✝ : j < i → I j < I i;  this : i < j → I i < I j -/ omega
lemma alg {n r:ℕ} (b A:ℕ→ℝ) (D C Y E F:ℕ→ℕ→ℝ) (T:ℝ) (hb:∀ i<n,0<b i) (hD:∀ i j,D i j=D j i)
    (hE:∀ k i,E k i=∑ j∈range n,D i j*C k j)
    (hF:∀ k i,F k i=E k i-(Y k i+∑ l∈range r,(∑ j∈range n,C k j*E l j)*Y l i)/2)
    (P:psd n fun i j=>(if i=j then 1/b i else 0)-D i j+∑ k∈range r,(F k i*Y k j+Y k i*F k j))
    (H:∀ c:ℕ→ℝ,2*∑ i∈range n,c i*A i-∑ i∈range n,c i*∑ j∈range n,D i j*c j≤T) :
    ∑ i∈range n,b i*A i^2≤T+∑ k∈range r,(∑ i∈range n,C k i*A i)^2 := by
  let d (u v:ℕ→ℝ):=∑ i∈range n,u i*v i
  have dc (u v):d u v=d v u := by simp only [d,mul_comm]
  let z i:=b i*A i
  let y k:=d z (Y k)
  have L (u w:ℕ→ℝ) (V:ℕ→ℕ→ℝ):d u (fun i=>∑ k∈range r,w k*V k i)=∑ k∈range r,w k*d u (V k) := by
    simp only [d,mul_sum]; rw [sum_comm]; /-> ⊢ ∑ y ∈ range r, ∑ x ∈ range n, u x * (w y * V y x) = ∑ x ∈ range r, ∑ i ∈ range n, w x * (u i * V x i) -/ simp only [mul_left_comm]
  have S (u v w:ℕ→ℝ):d u (fun i=>v i-w i)=d u v-d u w := by simp only [d,mul_sub,sum_sub_distrib]
  have S2 (u v w:ℕ→ℝ):d u (fun i=>(v i+w i)/2)=(d u v+d u w)/2 := by simp only [d,←mul_div_assoc,←sum_div,mul_add,sum_add_distrib]
  let c i:=z i-∑ k∈range r,y k*C k i
  have lc (u):d c u=d z u-∑ k∈range r,y k*d (C k) u := by rw [dc]; simp only [c,S,L]; /-> ⊢ d u z - ∑ k ∈ range r, y k * d u (C k) = d z u - ∑ k ∈ range r, y k * d (C k) u -/ simp only [dc u]
  have h:2*d c A-d c (fun i=>d (D i) c)≤T:=H c
  have e1 (i):d (D i) c=d (D i) z-∑ k∈range r,y k*E k i := by rw [dc,lc]; simp only [dc _ (D i),hE]; /-> ⊢ d (D i) z - ∑ x ∈ range r, y x * d (D i) (C x) = d (D i) z - ∑ x ∈ range r, y x * ∑ j ∈ range n, D i j * C x j -/ rfl
  have e2 (k):d (C k) (fun i=>d (D i) z)=d z (E k) := by
    simp only [d,hE,mul_sum]; rw [sum_comm]; refine sum_congr rfl fun i _=>sum_congr rfl fun j _=>?_; rw [hD]; /-> i : ℕ;  x✝¹ : i ∈ range n;  j : ℕ;  x✝ : j ∈ range n  ⊢ C k j * (D i j * z i) = z i * (D i j * C k j) -/ ring
  have e3 (k l):d (C l) (E k)=d (C k) (E l) := by
    simp only [d,hE,mul_sum]; rw [sum_comm]; refine sum_congr rfl fun i _=>sum_congr rfl fun j _=>?_; rw [hD]; /-> i : ℕ;  x✝¹ : i ∈ range n;  j : ℕ;  x✝ : j ∈ range n  ⊢ C l j * (D i j * C k i) = C k i * (D i j * C l j) -/ ring
  simp only [e1,S,L] at h; simp only [lc,e2] at h
  --> h : 2 * (d z A - ∑ k ∈ range r, y k * d (C k) A) - ((d z fun i => d (D i) z) - ∑ x ∈ range r, y x * d z (E x) - ∑ x ∈ range r, y x * (d z (E x) - ∑ k ∈ range r, y k * d (C k) (E x))) ≤ T
  have f (k):d z (F k)=d z (E k)-(y k+∑ l∈range r,y l*d (C l) (E k))/2 := by
    rw [show F k=_ from funext (hF k),S,S2,L]; congr 3; refine sum_congr rfl fun l _=>?_; /-> l : ℕ;  x✝ : l ∈ range r  ⊢ (∑ j ∈ range n, C k j * E l j) * d z (Y l) = y l * d (C l) (E k) -/ rw [e3,mul_comm]
  have p:=P z
  simp only [mul_add,add_mul,mul_sub,sub_mul,sum_add_distrib,sum_sub_distrib] at p
  --> p : 0 ≤ ∑ x ∈ range n, ∑ x_1 ∈ range n, (z x * if x = x_1 then 1 / b x else 0) * z x_1 - ∑ x ∈ range n, ∑ x_1 ∈ range n, z x * D x x_1 * z x_1 + (∑ x ∈ range n, ∑ x_1 ∈ range n, (z x * ∑ x_2 ∈ range r, F x_2 x * Y x_2 x_1) * z x_1 + ∑ x ∈ range n, ∑ x_1 ∈ range n, (z x * ∑ x_2 ∈ range r, Y x_2 x * F x_2 x_1) * z x_1)
  have q (U V:ℕ→ℕ→ℝ):∑ i∈range n,∑ j∈range n,z i*(∑ k∈range r,U k i*V k j)*z j=∑ k∈range r,d z (U k)*d z (V k) := by
    simp only [d,sum_mul_sum]; rw [sum_comm (s:=range r)]; refine sum_congr rfl fun i _=>?_
    --> i : ℕ;  x✝ : i ∈ range n  ⊢ … = ∑ x ∈ range r, ∑ j ∈ range n, z i * U x i * (z j * V x j)
    rw [sum_comm (s:=range r)]; simp only [mul_sum,sum_mul]; /-> ⊢ ∑ x ∈ range n, ∑ i_1 ∈ range r, z i * (U i_1 i * V i_1 x) * z x = ∑ y ∈ range n, ∑ x ∈ range r, z i * U x i * (z y * V x y) -/ exact sum_congr rfl fun i _=>sum_congr rfl fun j _=>by ring
  have q1:∑ i∈range n,∑ j∈range n,z i*(if i=j then 1/b i else 0)*z j=d z A := sum_congr rfl fun i hi=>by
    --> i : ℕ;  hi : i ∈ range n  ⊢ ∑ j ∈ range n, (z i * if i = j then 1 / b i else 0) * z j = z i * A i
    have:=hb i (mem_range.1 hi); simp [mem_range.1 hi,z]; /-> this : 0 < b i  ⊢ b i * A i * (b i)⁻¹ * (b i * A i) = b i * A i * A i -/ field_simp
  have q2:∑ i∈range n,∑ j∈range n,z i*D i j*z j=d z (fun i=>d (D i) z) := by simp only [d,mul_sum,mul_assoc]
  have q3:∑ i∈range n,b i*A i^2=d z A := by simp only [d,z,sq,mul_assoc]
  rw [q,q,q1,q2] at p
  --> p : 0 ≤ (d z A - d z fun i => d (D i) z) + (∑ k ∈ range r, d z (F k) * d z (Y k) + ∑ k ∈ range r, d z (Y k) * d z (F k))
  have w:∑ k∈range r,(d z (F k)*d z (Y k)+d z (Y k)*d z (F k)+2*(y k*d (C k) A))≤∑ k∈range r,(d (C k) A^2+y k*d z (E k)+y k*(d z (E k)-∑ l∈range r,y l*d (C l) (E k))) := sum_le_sum fun k _=>by
    --> k : ℕ;  x✝ : k ∈ range r
    --> ⊢ d z (F k) * d z (Y k) + d z (Y k) * d z (F k) + 2 * (y k * d (C k) A) ≤ d (C k) A ^ 2 + y k * d z (E k) + y k * (d z (E k) - ∑ l ∈ range r, y l * d (C l) (E k))
    rw [f,show d z (Y k)=y k from rfl]; /-> ⊢ (d z (E k) - (y k + ∑ l ∈ range r, y l * d (C l) (E k)) / 2) * y k + y k * (d z (E k) - (y k + ∑ l ∈ range r, y l * d (C l) (E k)) / 2) + 2 * (y k * d (C k) A) ≤ … -/ nlinarith [sq_nonneg (y k-d (C k) A)]
  simp only [sum_add_distrib,←mul_sum] at w
  --> w : ∑ x ∈ range r, d z (F x) * d z (Y x) + ∑ x ∈ range r, d z (Y x) * d z (F x) + 2 * ∑ i ∈ range r, y i * d (C i) A ≤ ∑ x ∈ range r, d (C x) A ^ 2 + ∑ x ∈ range r, y x * d z (E x) + ∑ x ∈ range r, y x * (d z (E x) - ∑ l ∈ range r, y l * d (C l) (E x))
  change _≤T+∑ k∈range r,d (C k) A^2
  --> ⊢ ∑ i ∈ range n, b i * A i ^ 2 ≤ T + ∑ k ∈ range r, d (C k) A ^ 2
  linarith
end
end

-- Module Po
section
section
open QM Real Finset
lemma area : solidAngle.real Set.univ = 4*π := by
  have := integral_solidAngle (f:=fun _=>1) continuous_const
  simp at this
  linarith
lemma pdv (f:Space→ℝ) (v x:Space) : pd v f x=∑ k,v k*pd (unit k) f x := by
  have : v=∑ k,v k • unit k := by ext i; fin_cases i <;> simp [unit,Fin.sum_univ_three]
  conv_lhs => rw [this]
  simp [pd]
lemma ray {f:Space→ℝ} (h:Test f) (w:Space) (r:ℝ) : HasDerivAt (fun r:ℝ=>f (r • w)) (pd w f (r • w)) r := by
  have := (h.smooth.differentiable (by simp) (r • w)).hasFDerivAt.comp_hasDerivAt r ((hasDerivAt_id' r).smul_const w)
  --> this : HasDerivAt (f ∘ fun y => y • w) ((fderiv ℝ f (r • w)) (1 • w)) r
  rw [one_smul] at this
  --> this : HasDerivAt (f ∘ fun y => y • w) ((fderiv ℝ f (r • w)) w) r
  exact this
lemma van {f:Space→ℝ} (h:Test f) : ∀ᶠ r:ℝ in Filter.atTop, ∀ w:Space,‖w‖=1→f (r • w)=0 := by
  obtain ⟨R,_,H⟩:=h.compact.exists_pos_le_norm
  --> R : ℝ;  left✝ : 0 < R;  H : ∀ (x : Space), R ≤ ‖x‖ → f x = 0
  filter_upwards [Filter.eventually_ge_atTop R] with r hr w hw
  --> r : ℝ;  hr : R ≤ r;  w : Space;  hw : ‖w‖ = 1
  exact H _ (by simpa [norm_smul,hw] using hr.trans (le_abs_self r))
lemma fund0 {u:Space→ℝ} (h:Test u) : ∫ y,lap u y/‖y‖ = -(4*π)*u 0 := …  -- left out, as it's proved elsewhere
lemma fund {u:Space→ℝ} (h:Test u) (x:Space) : ∫ y,lap u y/‖x-y‖ = -(4*π)*u x := by
  have := fund0 (u:=fun y=>u (y+x)) ⟨h.smooth.comp (by fun_prop),h.compact.comp_homeomorph (Homeomorph.addRight x)⟩
  have e (f:Space→ℝ) (v) : pd v (fun y=>f (y+x))=fun y=>pd v f (y+x) := by ext y; simp [pd,fderiv_comp_add_right]
  rw [←integral_add_right_eq_self _ x]
  simpa [lap,e] using this
lemma dual {u f:Space→ℝ} (h:Test u) (hf:Rapid f) {p:ℝ} (hp:0<p) :
    2*(∫ x,f x*u x)-(∫ x,∫ y,f x*f y/‖x-y‖)/(4*π*p) ≤ p*∫ x,gradSq u x := …  -- left out, as it's proved elsewhere
end
end

-- Module MolA
def MolA.Facts : Prop :=
  (∀ «j» : ℕ, «j» < Numerics.«MA» → (((0 : ℝ) < (Numerics.«aA» «j»)) ∧ ((0 : ℝ) < (Numerics.«alA» «j»)))) ∧
  (∀ «j» : ℕ, «j» < (32 : ℕ) → (((0 : ℝ) < (Numerics.«qA» «j»)) ∧ ((0 : ℝ) < (Numerics.«vA» «j»)))) ∧
  (∀ «j» : ℕ, «j» < Numerics.«nA» → ((0 : ℝ) < (Numerics.«uaA» … (the rest restates the numerics in Lean)
section
noncomputable section
open QM Real Finset Numerics
def VA (x:Space) := ∑ j∈range 8,ZA j*(1e-6*(1/‖x-pt (RA j)‖^2)-1/‖x-pt (RA j)‖)
def gA (j:ℕ) := gs (alA j) (pt (XA j))
def LoA (x:Space) := ∃ s>0,0≤∑ j∈range MA,aA j*gA j x+∑ j∈range 32,qA j*sof 0 (1/√(s+vA j)) (ds x (pt (YA j)))+VA x+paA 0-1/√(2*π*s)
def HiA (x:Space) := ∑ j∈range MA,wA j*gA j x≤ paA 1
lemma ZpA (j) : 0≤ZA j := by unfold ZA; /-> ⊢ 0 ≤ if j < 2 then 5 else if j = 2 then 8 else 1 -/ split_ifs <;> norm_num
lemma ZsA : ∑ j∈range 8,ZA j=23 := by norm_num [sum_range_succ,ZA]
lemma geoA : geometryA=nucleiOf 8 ZA RA := rfl
lemma nrA : nuclearRepulsion geometryA=nnA := by rw [geoA,nuclearRepulsion_nucleiOf]; /-> ⊢ ∑ a ∈ range 8, ∑ b ∈ range a, ZA a * ZA b / √(∑ k ∈ range 3, (RA a k - RA b k) ^ 2) = nnA -/ rfl
lemma lokA (F:MolA.Facts) {n a b c h s x} (hn:n<NA) (hs:0<s) (B:Bx (pt (vec a b c)) h x) (H:loA n a b c h s=0) : LoA x := by
  obtain ⟨fa,fq,fu,fp,fi,ft,fl,fP,fw,fR,fX,fW,_⟩:=id F
  --> fa : ∀ j < MA, 0 < aA j ∧ 0 < alA j;  fq : ∀ j < 32, 0 < qA j ∧ 0 < vA j;  fu : ∀ j < nA, 0 < uaA j
  --> fp : 0 < pA ∧ 0.3 < paA 0 ∧ 0 < NA ∧ ncA 0 0 = 0 ∧ ncA 0 1 = 0 ∧ ncA 0 2 = 0 ∧ ncA 0 3 = 256
  --> fi : ∀ n < NA, ∀ j < lnA n, IA n j < MA ∧ ∀ k < j, IA n k < IA n j
  --> ft : ∀ n < NA, ∀ t < min (chA n) 1, ∀ i < 2, ∀ j < 2, ∀ k < 2, n < chA n + 4 * i + 2 * j + k ∧ chA n + 4 * i + 2 * j + k < NA ∧ ncA (chA n + 4 * i + 2 * j + k) 0 = ncA n 0 + ncA n 3 * ↑i - ncA n 3 / 2 ∧ ncA (chA n + 4 * i + 2 * j + k) 1 = ncA n 1 + ncA n 3 * ↑j - ncA n 3 / 2 ∧ ncA (chA n + 4 * i + 2 * j + k) 2 = ncA n 2 + ncA n 3 * ↑k - ncA n 3 / 2 ∧ ncA (chA n + 4 * i + 2 * j + k) 3 = ncA n 3 / 2
  --> fl : ∀ n < NA, ∀ t < 2, 0 < chA n ∨ ckA 40 t n (ncA n 0) (ncA n 1) (ncA n 2) (ncA n 3) = 0
  --> fP : psd MA fun i j => (if i = j then 1 / bA i else 0) - DA i j + ∑ k ∈ range rA, (FA k i * yA k j + yA k i * FA k j)
  --> fw : ∀ s < 2, ∀ i < 11, 0 < WA s i i;  fR : ∀ j < 8, sq3 (RA j 0) (RA j 1) (RA j 2) < 2500
  --> fX : ∀ j < MA, sq3 (XA j 0) (XA j 1) (XA j 2) < 2500
  --> fW : ∑ j ∈ range MA, wA j * rexp (-alA j * 200 ^ 2) < paA 1;  right✝ : True
  have k:=B.l (of_not_not fun k=>one_ne_zero ((if_neg k).symm.trans H))
  let C:=pt (vec a b c)
  have h1:=sl (lnA n) (fun j=>XA (IA n j)) (vec a b c) x (fun j=>aA (IA n j)*exp (-alA (IA n j)*ds C (pt (XA (IA n j))))) (fun j=> -alA (IA n j)*(aA (IA n j)*exp (-alA (IA n j)*ds C (pt (XA (IA n j)))))) (fun j=>aA (IA n j)*gA (IA n j) x) fun j hj=>by
    --> j : ℕ;  hj : j < lnA n
    --> ⊢ aA (IA n j) * rexp (-alA (IA n j) * ds C (pt (XA (IA n j)))) + -alA (IA n j) * (aA (IA n j) * rexp (-alA (IA n j) * ds C (pt (XA (IA n j))))) * (ds x (pt (XA (IA n j))) - ds (pt (vec a b c)) (pt (XA (IA n j)))) ≤ aA (IA n j) * gA (IA n j) x
    have:=mul_le_mul_of_nonneg_left (etan (alA (IA n j)) (ds C (pt (XA (IA n j)))) (ds x (pt (XA (IA n j))))) (fa _ (fi n hn j hj).1).1.le
    --> this : aA (IA n j) * (rexp (-alA (IA n j) * ds C (pt (XA (IA n j)))) + -alA (IA n j) * rexp (-alA (IA n j) * ds C (pt (XA (IA n j)))) * (ds x (pt (XA (IA n j))) - ds C (pt (XA (IA n j))))) ≤ aA (IA n j) * rexp (-alA (IA n j) * ds x (pt (XA (IA n j))))
    simp only [gA,gs,←ds_eq]; /-> ⊢ … ≤ aA (IA n j) * rexp (-alA (IA n j) * ds x (pt (XA (IA n j)))) -/ linarith
  have h2:=sl 32 YA (vec a b c) x (fun j=>qA j*sof 0 (1/√(s+vA j)) (ds C (pt (YA j)))) (fun j=>qA j*(-((1/√(s+vA j))^2)*sof 1 (1/√(s+vA j)) (ds C (pt (YA j))))) (fun j=>qA j*sof 0 (1/√(s+vA j)) (ds x (pt (YA j)))) fun j hj=>by
    --> j : ℕ;  hj : j < 32
    --> ⊢ qA j * sof 0 (1 / √(s + vA j)) (ds C (pt (YA j))) + qA j * (-(1 / √(s + vA j)) ^ 2 * sof 1 (1 / √(s + vA j)) (ds C (pt (YA j)))) * (ds x (pt (YA j)) - ds (pt (vec a b c)) (pt (YA j))) ≤ qA j * sof 0 (1 / √(s + vA j)) (ds x (pt (YA j)))
    linarith [mul_le_mul_of_nonneg_left (stan (m:=1/√(s+vA j)) (by positivity) (ds C (pt (YA j))) (ds x (pt (YA j)))) (fq j hj).1.le]
  have h3:_≤VA x:=sl 8 RA (vec a b c) x (fun j=>ZA j*cv (√(ds C (pt (RA j)))) (1.7321*h)) (fun j=>ZA j*cm (√(ds C (pt (RA j)))) (1.7321*h)) _ fun j hj=>by
    --> j : ℕ;  hj : j < 8
    --> ⊢ ZA j * cv (√(ds C (pt (RA j)))) (1.7321 * h) + ZA j * cm (√(ds C (pt (RA j)))) (1.7321 * h) * (ds x (pt (RA j)) - ds (pt (vec a b c)) (pt (RA j))) ≤ ZA j * (1e-6 * (1 / ‖x - pt (RA j)‖ ^ 2) - 1 / ‖x - pt (RA j)‖)
    simp only [ds_eq,sqrt_sq (norm_nonneg _)]
    --> ⊢ ZA j * cv ‖C - pt (RA j)‖ (1.7321 * h) + ZA j * cm ‖C - pt (RA j)‖ (1.7321 * h) * (‖x - pt (RA j)‖ ^ 2 - ‖pt (vec a b c) - pt (RA j)‖ ^ 2) ≤ …
    linarith [mul_le_mul_of_nonneg_left (ctan (B.r (pt (RA j)))) (ZpA j)]
  --> h3 : ∑ j ∈ range 8, ZA j * cv (√(ds C (pt (RA j)))) (1.7321 * h) + lin (pt (vec a b c)) x (∑ j ∈ range 8, ZA j * cm (√(ds C (pt (RA j)))) (1.7321 * h)) (∑ j ∈ range 8, ZA j * cm (√(ds C (pt (RA j)))) (1.7321 * h) * (vec a b c 0 - RA j 0)) (∑ j ∈ range 8, ZA j * cm (√(ds C (pt (RA j)))) (1.7321 * h) * (vec a b c 1 - RA j 1)) (∑ j ∈ range 8, ZA j * cm (√(ds C (pt (RA j)))) (1.7321 * h) * (vec a b c 2 - RA j 2)) ≤ VA x
  have h4:=subl (fi n hn) (fun j=>aA j*gA j x) fun j hj=>mul_nonneg (fa j hj).1.le (exp_pos _).le
  --> h4 : ∑ j ∈ range (lnA n), aA (IA n j) * gA (IA n j) x ≤ ∑ j ∈ range MA, aA j * gA j x
  have e (f):ds C (pt f)=sq3 (a-f 0) (b-f 1) (c-f 2):=rfl
  have e0:vec a b c 0=a:=rfl
  have e1:vec a b c 1=b:=rfl
  have e2:vec a b c 2=c:=rfl
  simp only [e,e0,e1,e2,lin] at h1 h2 h3 k
  exact ⟨s,hs,by linarith only [h1,h2,h3,h4,k]⟩
lemma hikA (F:MolA.Facts) {n a b c h x} (hn:n<NA) (B0:Bx (pt (ncA n)) (ncA n 3) x) (B:Bx (pt (vec a b c)) h x) (H:hiA n a b c h=0) : HiA x := by
  obtain ⟨fa,fq,fu,fp,fi,ft,fl,fP,fw,fR,fX,fW,_⟩:=id F
  --> fa : ∀ j < MA, 0 < aA j ∧ 0 < alA j;  fq : ∀ j < 32, 0 < qA j ∧ 0 < vA j;  fu : ∀ j < nA, 0 < uaA j
  --> fp : 0 < pA ∧ 0.3 < paA 0 ∧ 0 < NA ∧ ncA 0 0 = 0 ∧ ncA 0 1 = 0 ∧ ncA 0 2 = 0 ∧ ncA 0 3 = 256
  --> fi : ∀ n < NA, ∀ j < lnA n, IA n j < MA ∧ ∀ k < j, IA n k < IA n j
  --> ft : ∀ n < NA, ∀ t < min (chA n) 1, ∀ i < 2, ∀ j < 2, ∀ k < 2, n < chA n + 4 * i + 2 * j + k ∧ chA n + 4 * i + 2 * j + k < NA ∧ ncA (chA n + 4 * i + 2 * j + k) 0 = ncA n 0 + ncA n 3 * ↑i - ncA n 3 / 2 ∧ ncA (chA n + 4 * i + 2 * j + k) 1 = ncA n 1 + ncA n 3 * ↑j - ncA n 3 / 2 ∧ ncA (chA n + 4 * i + 2 * j + k) 2 = ncA n 2 + ncA n 3 * ↑k - ncA n 3 / 2 ∧ ncA (chA n + 4 * i + 2 * j + k) 3 = ncA n 3 / 2
  --> fl : ∀ n < NA, ∀ t < 2, 0 < chA n ∨ ckA 40 t n (ncA n 0) (ncA n 1) (ncA n 2) (ncA n 3) = 0
  --> fP : psd MA fun i j => (if i = j then 1 / bA i else 0) - DA i j + ∑ k ∈ range rA, (FA k i * yA k j + yA k i * FA k j)
  --> fw : ∀ s < 2, ∀ i < 11, 0 < WA s i i;  fR : ∀ j < 8, sq3 (RA j 0) (RA j 1) (RA j 2) < 2500
  --> fX : ∀ j < MA, sq3 (XA j 0) (XA j 1) (XA j 2) < 2500
  --> fW : ∑ j ∈ range MA, wA j * rexp (-alA j * 200 ^ 2) < paA 1;  right✝ : True
  have k:=B.l (of_not_not fun k=>one_ne_zero ((if_neg k).symm.trans H))
  let C:=pt (vec a b c)
  have wp (j) (hj:j<MA):0≤ wA j := by obtain ⟨_,_⟩:=fa j hj; unfold wA; /-> left✝ : 0 < aA j;  right✝ : 0 < alA j  ⊢ 0 ≤ aA j / (2 * alA j) -/ positivity
  have h1:=sl (lnA n) (fun j=>XA (IA n j)) (vec a b c) x (fun j=>wA (IA n j)*gv (alA (IA n j)) (ds C (pt (XA (IA n j)))) (1.7321*h)) (fun j=>wA (IA n j)*gm (alA (IA n j)) (ds C (pt (XA (IA n j)))) (1.7321*h)) (fun j=> -(wA (IA n j)*gA (IA n j) x)) fun j hj=>by
    --> j : ℕ;  hj : j < lnA n
    --> ⊢ wA (IA n j) * gv (alA (IA n j)) (ds C (pt (XA (IA n j)))) (1.7321 * h) + wA (IA n j) * gm (alA (IA n j)) (ds C (pt (XA (IA n j)))) (1.7321 * h) * (ds x (pt (XA (IA n j))) - ds (pt (vec a b c)) (pt (XA (IA n j)))) ≤ -(wA (IA n j) * gA (IA n j) x)
    have i:=(fi n hn j hj).1
    --> i : IA n j < MA
    simp only [gA,gs,ds_eq]
    --> ⊢ wA (IA n j) * gv (alA (IA n j)) (‖C - pt (XA (IA n j))‖ ^ 2) (1.7321 * h) + wA (IA n j) * gm (alA (IA n j)) (‖C - pt (XA (IA n j))‖ ^ 2) (1.7321 * h) * (‖x - pt (XA (IA n j))‖ ^ 2 - ‖pt (vec a b c) - pt (XA (IA n j))‖ ^ 2) ≤ -(wA (IA n j) * rexp (-alA (IA n j) * ‖x - pt (XA (IA n j))‖ ^ 2))
    linarith [mul_le_mul_of_nonneg_left (gtan (fa _ i).2 (norm_nonneg _) (norm_nonneg _) (B.r (pt (XA (IA n j))))) (wp _ i)]
  let f j:=wA j*far (alA j) (ds (pt (ncA n)) (pt (XA j))) (1.7321*ncA n 3)
  have h4:=subl (fi n hn) (fun j=>f j-wA j*gA j x) fun j hj=>sub_nonneg.2 (mul_le_mul_of_nonneg_left (by rw [ds_eq]; exact farle (fa j hj).2 (norm_nonneg _) (norm_nonneg _) (B0.r _)) (wp j hj))
  --> h4 : ∑ j ∈ range (lnA n), (f (IA n j) - wA (IA n j) * gA (IA n j) x) ≤ ∑ j ∈ range MA, (f j - wA j * gA j x)
  have t:tlA n=∑ j∈range MA,f j-∑ j∈range (lnA n),f (IA n j):=rfl
  have e (f):ds C (pt f)=sq3 (a-f 0) (b-f 1) (c-f 2):=rfl
  have e0:vec a b c 0=a:=rfl
  have e1:vec a b c 1=b:=rfl
  have e2:vec a b c 2=c:=rfl
  simp only [e,e0,e1,e2,lin,sum_neg_distrib,sum_sub_distrib] at h1 h4 k
  --> h4 : ∑ x ∈ range (lnA n), f (IA n x) - ∑ x_1 ∈ range (lnA n), wA (IA n x_1) * gA (IA n x_1) x ≤ ∑ x ∈ range MA, f x - ∑ x_1 ∈ range MA, wA x_1 * gA x_1 x
  unfold HiA; /-> ⊢ ∑ j ∈ range MA, wA j * gA j x ≤ paA 1 -/ linarith only [h1,h4,k,t]
lemma treeA (F:MolA.Facts) (x t) (ht:t<2) (n) (hn:n<NA) (B0:Bx (pt (ncA n)) (ncA n 3) x) : if t=0 then LoA x else HiA x := by
  obtain ⟨fa,fq,fu,fp,fi,ft,fl,fP,fw,fR,fX,fW,_⟩:=id F
  --> fa : ∀ j < MA, 0 < aA j ∧ 0 < alA j;  fq : ∀ j < 32, 0 < qA j ∧ 0 < vA j;  fu : ∀ j < nA, 0 < uaA j
  --> fp : 0 < pA ∧ 0.3 < paA 0 ∧ 0 < NA ∧ ncA 0 0 = 0 ∧ ncA 0 1 = 0 ∧ ncA 0 2 = 0 ∧ ncA 0 3 = 256
  --> fi : ∀ n < NA, ∀ j < lnA n, IA n j < MA ∧ ∀ k < j, IA n k < IA n j
  --> ft : ∀ n < NA, ∀ t < min (chA n) 1, ∀ i < 2, ∀ j < 2, ∀ k < 2, n < chA n + 4 * i + 2 * j + k ∧ chA n + 4 * i + 2 * j + k < NA ∧ ncA (chA n + 4 * i + 2 * j + k) 0 = ncA n 0 + ncA n 3 * ↑i - ncA n 3 / 2 ∧ ncA (chA n + 4 * i + 2 * j + k) 1 = ncA n 1 + ncA n 3 * ↑j - ncA n 3 / 2 ∧ ncA (chA n + 4 * i + 2 * j + k) 2 = ncA n 2 + ncA n 3 * ↑k - ncA n 3 / 2 ∧ ncA (chA n + 4 * i + 2 * j + k) 3 = ncA n 3 / 2
  --> fl : ∀ n < NA, ∀ t < 2, 0 < chA n ∨ ckA 40 t n (ncA n 0) (ncA n 1) (ncA n 2) (ncA n 3) = 0
  --> fP : psd MA fun i j => (if i = j then 1 / bA i else 0) - DA i j + ∑ k ∈ range rA, (FA k i * yA k j + yA k i * FA k j)
  --> fw : ∀ s < 2, ∀ i < 11, 0 < WA s i i;  fR : ∀ j < 8, sq3 (RA j 0) (RA j 1) (RA j 2) < 2500
  --> fX : ∀ j < MA, sq3 (XA j 0) (XA j 1) (XA j 2) < 2500
  --> fW : ∑ j ∈ range MA, wA j * rexp (-alA j * 200 ^ 2) < paA 1;  right✝ : True
  rcases fl n hn t ht with p|p
  --> p : 0 < chA n
  · obtain ⟨i,hi,j,hj,k,hk,B⟩:=Bx.split (a:=ncA n 0) (b:=ncA n 1) (c:=ncA n 2) B0
    --> i : ℕ;  hi : i < 2;  j : ℕ;  hj : j < 2;  k : ℕ;  hk : k < 2
    --> B : Bx (pt (vec (ncA n 0 + ncA n 3 * ↑i - ncA n 3 / 2) (ncA n 1 + ncA n 3 * ↑j - ncA n 3 / 2) (ncA n 2 + ncA n 3 * ↑k - ncA n 3 / 2))) (ncA n 3 / 2) x
    obtain ⟨l,u,a,b,c,d⟩:=ft n hn 0 (by omega) i hi j hj k hk
    --> l : n < chA n + 4 * i + 2 * j + k;  u : chA n + 4 * i + 2 * j + k < NA
    --> a : ncA (chA n + 4 * i + 2 * j + k) 0 = ncA n 0 + ncA n 3 * ↑i - ncA n 3 / 2
    --> b : ncA (chA n + 4 * i + 2 * j + k) 1 = ncA n 1 + ncA n 3 * ↑j - ncA n 3 / 2
    --> c : ncA (chA n + 4 * i + 2 * j + k) 2 = ncA n 2 + ncA n 3 * ↑k - ncA n 3 / 2
    --> d : ncA (chA n + 4 * i + 2 * j + k) 3 = ncA n 3 / 2
    rw [←a,←b,←c,←d] at B
    --> B : Bx (pt (vec (ncA (chA n + 4 * i + 2 * j + k) 0) (ncA (chA n + 4 * i + 2 * j + k) 1) (ncA (chA n + 4 * i + 2 * j + k) 2))) (ncA (chA n + 4 * i + 2 * j + k) 3) x
    exact treeA F x t ht _ u B
  --> p : ckA 40 t n (ncA n 0) (ncA n 1) (ncA n 2) (ncA n 3) = 0
  · suffices ∀ f a b c h,ckA f t n a b c h=0→Bx (pt (vec a b c)) h x→if t=0 then LoA x else HiA x from this _ _ _ _ _ p B0
    --> ⊢ ∀ (f : ℕ) (a b c h : ℝ), ckA f t n a b c h = 0 → Bx (pt (vec a b c)) h x → if t = 0 then LoA x else HiA x
    intro f; induction f with
    --> ⊢ ∀ (a b c h : ℝ), ckA 0 t n a b c h = 0 → Bx (pt (vec a b c)) h x → if t = 0 then LoA x else HiA x
    | zero => intro a b c h H; rw [ckA] at H; /-> a b c h : ℝ;  H : (if 0 = 0 then 1 else if (if t = 0 then loA n a b c h (sA a b c) else hiA n a b c h) = 0 then 0 else ∑ i ∈ range 2, ∑ j ∈ range 2, ∑ k ∈ range 2, ckA (0 - 1) t n (a + h * ↑i - h / 2) (b + h * ↑j - h / 2) (c + h * ↑k - h / 2) (h / 2)) = 0 -/ simp at H
    | succ f ih =>
      --> f : ℕ
      --> ih : ∀ (a b c h : ℝ), ckA f t n a b c h = 0 → Bx (pt (vec a b c)) h x → if t = 0 then LoA x else HiA x
      --> ⊢ ∀ (a b c h : ℝ), ckA (f + 1) t n a b c h = 0 → Bx (pt (vec a b c)) h x → if t = 0 then LoA x else HiA x
      intro a b c h H B
      --> a b c h : ℝ;  H : ckA (f + 1) t n a b c h = 0;  B : Bx (pt (vec a b c)) h x
      rw [ckA,if_neg (by omega)] at H
      --> H : (if (if t = 0 then loA n a b c h (sA a b c) else hiA n a b c h) = 0 then 0 else ∑ i ∈ range 2, ∑ j ∈ range 2, ∑ k ∈ range 2, ckA (f + 1 - 1) t n (a + h * ↑i - h / 2) (b + h * ↑j - h / 2) (c + h * ↑k - h / 2) (h / 2)) = 0
      by_cases q:(if t=0 then loA n a b c h (sA a b c) else hiA n a b c h)=0
      --> q : (if t = 0 then loA n a b c h (sA a b c) else hiA n a b c h) = 0
      · clear H ih; split_ifs at q ⊢
        --> h✝ : t = 0;  q : loA n a b c h (sA a b c) = 0  ⊢ LoA x
        · exact lokA F hn (lt_max_of_lt_left (by norm_num)) B q
        --> h✝ : ¬t = 0;  q : hiA n a b c h = 0  ⊢ HiA x
        · exact hikA F hn B0 B q
      --> q : ¬(if t = 0 then loA n a b c h (sA a b c) else hiA n a b c h) = 0
      · rw [if_neg q] at H
        --> H : ∑ i ∈ range 2, ∑ j ∈ range 2, ∑ k ∈ range 2, ckA (f + 1 - 1) t n (a + h * ↑i - h / 2) (b + h * ↑j - h / 2) (c + h * ↑k - h / 2) (h / 2) = 0
        simp only [sum_eq_zero_iff,mem_range] at H
        --> H : ∀ i < 2, ∀ i_1 < 2, ∀ i_2 < 2, ckA (f + 1 - 1) t n (a + h * ↑i - h / 2) (b + h * ↑i_1 - h / 2) (c + h * ↑i_2 - h / 2) (h / 2) = 0
        obtain ⟨i,hi,j,hj,k,hk,B⟩:=B.split
        --> i : ℕ;  hi : i < 2;  j : ℕ;  hj : j < 2;  k : ℕ;  hk : k < 2
        --> B : Bx (pt (vec (a + h * ↑i - h / 2) (b + h * ↑j - h / 2) (c + h * ↑k - h / 2))) (h / 2) x
        exact ih _ _ _ _ (H i hi j hj k hk) B
termination_by NA-n
decreasing_by omega
lemma allA (F:MolA.Facts) (x) : LoA x ∧ HiA x := by
  obtain ⟨fa,fq,fu,fp,fi,ft,fl,fP,fw,fR,fX,fW,_⟩:=id F
  --> fa : ∀ j < MA, 0 < aA j ∧ 0 < alA j;  fq : ∀ j < 32, 0 < qA j ∧ 0 < vA j;  fu : ∀ j < nA, 0 < uaA j
  --> fp : 0 < pA ∧ 0.3 < paA 0 ∧ 0 < NA ∧ ncA 0 0 = 0 ∧ ncA 0 1 = 0 ∧ ncA 0 2 = 0 ∧ ncA 0 3 = 256
  --> fi : ∀ n < NA, ∀ j < lnA n, IA n j < MA ∧ ∀ k < j, IA n k < IA n j
  --> ft : ∀ n < NA, ∀ t < min (chA n) 1, ∀ i < 2, ∀ j < 2, ∀ k < 2, n < chA n + 4 * i + 2 * j + k ∧ chA n + 4 * i + 2 * j + k < NA ∧ ncA (chA n + 4 * i + 2 * j + k) 0 = ncA n 0 + ncA n 3 * ↑i - ncA n 3 / 2 ∧ ncA (chA n + 4 * i + 2 * j + k) 1 = ncA n 1 + ncA n 3 * ↑j - ncA n 3 / 2 ∧ ncA (chA n + 4 * i + 2 * j + k) 2 = ncA n 2 + ncA n 3 * ↑k - ncA n 3 / 2 ∧ ncA (chA n + 4 * i + 2 * j + k) 3 = ncA n 3 / 2
  --> fl : ∀ n < NA, ∀ t < 2, 0 < chA n ∨ ckA 40 t n (ncA n 0) (ncA n 1) (ncA n 2) (ncA n 3) = 0
  --> fP : psd MA fun i j => (if i = j then 1 / bA i else 0) - DA i j + ∑ k ∈ range rA, (FA k i * yA k j + yA k i * FA k j)
  --> fw : ∀ s < 2, ∀ i < 11, 0 < WA s i i;  fR : ∀ j < 8, sq3 (RA j 0) (RA j 1) (RA j 2) < 2500
  --> fX : ∀ j < MA, sq3 (XA j 0) (XA j 1) (XA j 2) < 2500
  --> fW : ∑ j ∈ range MA, wA j * rexp (-alA j * 200 ^ 2) < paA 1;  right✝ : True
  obtain ⟨_,ka,n0,a,b,c,d⟩:=fp
  --> left✝ : 0 < pA;  ka : 0.3 < paA 0;  n0 : 0 < NA;  a : ncA 0 0 = 0;  b : ncA 0 1 = 0;  c : ncA 0 2 = 0
  --> d : ncA 0 3 = 256
  by_cases h:‖x‖≤256
  --> h : ‖x‖ ≤ 256
  · have k (i):|x i|≤256:=(PiLp.norm_apply_le x i).trans h
    have B:Bx (pt (ncA 0)) (ncA 0 3) x := by simp [Bx,pt,a,b,c,d,k]
    exact ⟨treeA F x 0 (by simp) 0 n0 B,treeA F x 1 (by simp) 0 n0 B⟩
  --> h : ¬‖x‖ ≤ 256
  have r (f:ℕ→ℝ) (k:sq3 (f 0) (f 1) (f 2)<2500):200≤‖x-pt f‖ := by
    have:ds (pt f) 0<2500 := by simpa [ds,pt] using k
    rw [ds_eq,sub_zero] at this
    --> this : ‖pt f‖ ^ 2 < 2500
    have:‖pt f‖≤50 := by nlinarith only [this]
    linarith [norm_sub_norm_le x (pt f)]
  constructor
  --> ⊢ LoA x
  · refine ⟨100,by simp,?_⟩
    --> ⊢ 0 ≤ ∑ j ∈ range MA, aA j * gA j x + ∑ j ∈ range 32, qA j * sof 0 (1 / √(100 + vA j)) (ds x (pt (YA j))) + VA x + paA 0 - 1 / √(2 * π * 100)
    have h1:0≤∑ j∈range MA,aA j*gA j x:=sum_nonneg fun j hj=>mul_nonneg (fa j (mem_range.1 hj)).1.le (exp_pos _).le
    have h2:0≤∑ j∈range 32,qA j*sof 0 (1/√(100+vA j)) (ds x (pt (YA j))):=sum_nonneg fun j hj=>mul_nonneg (fq j (mem_range.1 hj)).1.le (by rw [←sof0]; apply softCoulomb_nonneg; /-> j : ℕ;  hj : j ∈ range 32  ⊢ 0 ≤ 1 / √(100 + vA j) -/ positivity)
    have h3:∑ j∈range 8,ZA j*(0-1/200)≤VA x:=sum_le_sum fun j hj=>mul_le_mul_of_nonneg_left (sub_le_sub (by positivity) (one_div_le_one_div_of_le (by simp) (r _ (fR j (mem_range.1 hj))))) (ZpA j)
    rw [←sum_mul,ZsA] at h3
    --> h3 : 23 * (0 - 1 / 200) ≤ VA x
    have:1/√(2*π*100)≤1/10:=one_div_le_one_div_of_le (by simp) (le_sqrt_of_sq_le (by linarith [pi_gt_three]))
    linarith
  --> ⊢ HiA x
  · refine le_trans (sum_le_sum fun j hj=>?_) fW.le
    --> j : ℕ;  hj : j ∈ range MA  ⊢ wA j * gA j x ≤ wA j * rexp (-alA j * 200 ^ 2)
    obtain ⟨_,_⟩:=fa j (mem_range.1 hj)
    --> left✝ : 0 < aA j;  right✝ : 0 < alA j
    have:=r _ (fX j (mem_range.1 hj))
    --> this : 200 ≤ ‖x - pt (XA j)‖
    simp only [gA,gs,wA,neg_mul]; /-> ⊢ aA j / (2 * alA j) * rexp (-(alA j * ‖x - pt (XA j)‖ ^ 2)) ≤ aA j / (2 * alA j) * rexp (-(alA j * 200 ^ 2)) -/ gcongr
def vvA (x:Space) := -(∑ j∈range MA,aA j*gA j x)-1e-6*∑ j∈range 8,ZA j*(1/‖x-pt (RA j)‖^2)-paA 0
lemma oneA (F:MolA.Facts) (u) (hu:Test u) : -paA 0*∫ y,u y^2≤ form₁ vvA u u+∑ k∈range rA,1*(∫ y,(∑ j∈range MA,CA k j*gA j y)*u y)^2 := by
  obtain ⟨fa,fq,fu,fp,fi,ft,fl,fP,fw,fR,fX,fW,_⟩:=id F
  --> fa : ∀ j < MA, 0 < aA j ∧ 0 < alA j;  fq : ∀ j < 32, 0 < qA j ∧ 0 < vA j;  fu : ∀ j < nA, 0 < uaA j
  --> fp : 0 < pA ∧ 0.3 < paA 0 ∧ 0 < NA ∧ ncA 0 0 = 0 ∧ ncA 0 1 = 0 ∧ ncA 0 2 = 0 ∧ ncA 0 3 = 256
  --> fi : ∀ n < NA, ∀ j < lnA n, IA n j < MA ∧ ∀ k < j, IA n k < IA n j
  --> ft : ∀ n < NA, ∀ t < min (chA n) 1, ∀ i < 2, ∀ j < 2, ∀ k < 2, n < chA n + 4 * i + 2 * j + k ∧ chA n + 4 * i + 2 * j + k < NA ∧ ncA (chA n + 4 * i + 2 * j + k) 0 = ncA n 0 + ncA n 3 * ↑i - ncA n 3 / 2 ∧ ncA (chA n + 4 * i + 2 * j + k) 1 = ncA n 1 + ncA n 3 * ↑j - ncA n 3 / 2 ∧ ncA (chA n + 4 * i + 2 * j + k) 2 = ncA n 2 + ncA n 3 * ↑k - ncA n 3 / 2 ∧ ncA (chA n + 4 * i + 2 * j + k) 3 = ncA n 3 / 2
  --> fl : ∀ n < NA, ∀ t < 2, 0 < chA n ∨ ckA 40 t n (ncA n 0) (ncA n 1) (ncA n 2) (ncA n 3) = 0
  --> fP : psd MA fun i j => (if i = j then 1 / bA i else 0) - DA i j + ∑ k ∈ range rA, (FA k i * yA k j + yA k i * FA k j)
  --> fw : ∀ s < 2, ∀ i < 11, 0 < WA s i i;  fR : ∀ j < 8, sq3 (RA j 0) (RA j 1) (RA j 2) < 2500
  --> fX : ∀ j < MA, sq3 (XA j 0) (XA j 1) (XA j 2) < 2500
  --> fW : ∑ j ∈ range MA, wA j * rexp (-alA j * 200 ^ 2) < paA 1;  right✝ : True
  have gt (j:Fin MA):Trial (gA j):=gs_t (fa j j.2).2 _
  have L (c:ℕ→ℝ) (f:Space→ℝ) (hf:Test f):∫ y,(∑ j∈range MA,c j*gA j y)*f y=∑ j∈range MA,c j*∫ y,gA j y*f y := by
    simp (disch:=fun_prop) only [sum_range,sum_mul,mul_assoc,integral_finsetSum,integral_const_mul]
  have sy (a b A B):rep a b (ds A B)=rep b a (ds B A) := by simp only [rep,ds_eq,norm_sub_rev A,add_comm a,mul_comm a]
  have De (i j):DA i j=rep (alA i) (alA j) (ds (pt (XA i)) (pt (XA j)))/(4*π*pA) := by
    unfold DA DhA; split_ifs
    --> h✝¹ : i < j;  h✝ : j < i  ⊢ 0 = rep (alA i) (alA j) (ds (pt (XA i)) (pt (XA j))) / (4 * π * pA)
    · omega
    --> h✝¹ : i < j;  h✝ : ¬j < i
    --> ⊢ rep (alA j) (alA i) (sq3 (XA j 0 - XA i 0) (XA j 1 - XA i 1) (XA j 2 - XA i 2)) / (4 * π * pA) = …
    · rw [sy]; /-> ⊢ … = rep (alA j) (alA i) (ds (pt (XA j)) (pt (XA i))) / (4 * π * pA) -/ rfl
    --> h✝ : ¬i < j
    --> ⊢ rep (alA i) (alA j) (sq3 (XA i 0 - XA j 0) (XA i 1 - XA j 1) (XA i 2 - XA j 2)) / (4 * π * pA) = …
    · rfl
  have h1:=alg (n:=MA) (r:=rA) bA (fun j=>∫ y,gA j y*u y) DA CA yA EA FA (pA*∫ x,gradSq u x) (fun j hj=>by obtain ⟨_,_⟩:=fa j hj; unfold bA; positivity) (fun i j=>by rw [De,De,sy]) (fun _ _=>rfl) (fun _ _=>rfl) fP fun c=>by
    --> c : ℕ → ℝ
    --> ⊢ (2 * ∑ i ∈ range MA, c i * ∫ (y : Space), gA i y * u y) - ∑ i ∈ range MA, c i * ∑ j ∈ range MA, DA i j * c j ≤ pA * ∫ (x : Space), gradSq u x
    have H:=dual hu (f:=fun y=>∑ j∈range MA,c j*gA j y) (by simp only [sum_range]; fun_prop) fp.1
    --> H : (2 * ∫ (x : Space), (∑ j ∈ range MA, c j * gA j x) * u x) - (∫ (x : Space) (y : Space), ((∑ j ∈ range MA, c j * gA j x) * ∑ j ∈ range MA, c j * gA j y) / ‖x - y‖) / (4 * π * pA) ≤ pA * ∫ (x : Space), gradSq u x
    have r (j) (hj:j∈range MA):Rapid (gA j):=(gt ⟨j,mem_range.1 hj⟩).rapid
    rw [L _ _ hu,repulsion_sum_sum _ _ _ _ r r] at H
    --> H : (2 * ∑ j ∈ range MA, c j * ∫ (y : Space), gA j y * u y) - (∑ i ∈ range MA, c i * ∑ j ∈ range MA, c j * ∫ (x : Space) (y : Space), gA i x * gA j y / ‖x - y‖) / (4 * π * pA) ≤ pA * ∫ (x : Space), gradSq u x
    refine le_of_eq_of_le ?_ H
    --> ⊢ … = (2 * ∑ j ∈ range MA, c j * ∫ (y : Space), gA j y * u y) - (∑ i ∈ range MA, c i * ∑ j ∈ range MA, c j * ∫ (x : Space) (y : Space), gA i x * gA j y / ‖x - y‖) / (4 * π * pA)
    congr 1; simp only [mul_sum,sum_div]
    --> ⊢ ∑ x ∈ range MA, ∑ i ∈ range MA, c x * (DA x i * c i) = ∑ x ∈ range MA, ∑ i ∈ range MA, c x * (c i * ∫ (x_1 : Space) (y : Space), gA x x_1 * gA i y / ‖x_1 - y‖) / (4 * π * pA)
    refine sum_congr rfl fun i hi=>sum_congr rfl fun j hj=>?_
    --> i : ℕ;  hi : i ∈ range MA;  j : ℕ;  hj : j ∈ range MA
    --> ⊢ c i * (DA i j * c j) = c i * (c j * ∫ (x : Space) (y : Space), gA i x * gA j y / ‖x - y‖) / (4 * π * pA)
    rw [De,gA,gA,gs_rep (fa i (mem_range.1 hi)).2 (fa j (mem_range.1 hj)).2]; /-> ⊢ c i * (rep (alA i) (alA j) (ds (pt (XA i)) (pt (XA j))) / (4 * π * pA) * c j) = c i * (c j * rep (alA i) (alA j) (ds (pt (XA i)) (pt (XA j)))) / (4 * π * pA) -/ ring
  --> h1 : ∑ i ∈ range MA, bA i * (∫ (y : Space), gA i y * u y) ^ 2 ≤ (pA * ∫ (x : Space), gradSq u x) + ∑ k ∈ range rA, (∑ i ∈ range MA, CA k i * ∫ (y : Space), gA i y * u y) ^ 2
  have h2:∑ j∈range MA,aA j*(∫ x,gA j x*u x^2)≤∑ j∈range MA,(bA j*(∫ x,gA j x*u x)^2+wA j*∫ x,gA j x*gradSq u x):=sum_le_sum fun j hj=>by
    --> j : ℕ;  hj : j ∈ range MA
    --> ⊢ aA j * ∫ (x : Space), gA j x * u x ^ 2 ≤ bA j * (∫ (x : Space), gA j x * u x) ^ 2 + wA j * ∫ (x : Space), gA j x * gradSq u x
    obtain ⟨a,b⟩:=fa j (mem_range.1 hj)
    --> a : 0 < aA j;  b : 0 < alA j
    refine (mul_le_mul_of_nonneg_left (poin b _ hu) a.le).trans_eq ?_
    --> ⊢ aA j * (√(alA j / π) ^ 3 * (∫ (x : Space), gs (alA j) (pt (XA j)) x * u x) ^ 2 + (∫ (x : Space), gs (alA j) (pt (XA j)) x * gradSq u x) / (2 * alA j)) = …
    simp only [bA,wA,gA]; /-> ⊢ … = aA j * √(alA j / π) ^ 3 * (∫ (x : Space), gs (alA j) (pt (XA j)) x * u x) ^ 2 + aA j / (2 * alA j) * ∫ (x : Space), gs (alA j) (pt (XA j)) x * gradSq u x -/ ring
  have h3:∫ x,(∑ j∈range MA,wA j*gA j x)*gradSq u x≤∫ x,paA 1*gradSq u x:=integral_mono (by simp only [sum_range]; fun_prop) (by fun_prop) fun x=>mul_le_mul_of_nonneg_right (allA F x).2 (by unfold gradSq; /-> x : Space  ⊢ 0 ≤ ∑ k, pd (unit k) u x ^ 2 -/ positivity)
  rw [L _ _ hu.gradSq,integral_const_mul] at h3
  --> h3 : ∑ j ∈ range MA, wA j * ∫ (y : Space), gA j y * gradSq u y ≤ paA 1 * ∫ (a : Space), gradSq u a
  have h4:=sum_le_sum (s:=range 8) fun j _=>mul_le_mul_of_nonneg_left (hardy hu (pt (RA j))) (ZpA j)
  --> h4 : ∑ i ∈ range 8, ZA i * ∫ (x : Space), 1 / ‖x - pt (RA i)‖ ^ 2 * u x ^ 2 ≤ ∑ i ∈ range 8, ZA i * (4 * ∫ (x : Space), gradSq u x)
  rw [←sum_mul,ZsA] at h4
  --> h4 : ∑ i ∈ range 8, ZA i * ∫ (x : Space), 1 / ‖x - pt (RA i)‖ ^ 2 * u x ^ 2 ≤ 23 * (4 * ∫ (x : Space), gradSq u x)
  have e:form₁ vvA u u=∫ x,(gradSq u x/2+vvA x*u x^2) := by simp only [form₁,gradSq,sq,sum_div]
  rw [e]
  --> ⊢ -paA 0 * ∫ (y : Space), u y ^ 2 ≤ (∫ (x : Space), gradSq u x / 2 + vvA x * u x ^ 2) + …
  simp only [sum_add_distrib,pA,sum_range] at h1 h2 h3 h4
  --> h1 : ∑ i, bA ↑i * (∫ (y : Space), gA (↑i) y * u y) ^ 2 ≤ ((0.5 - paA 1 - 92e-6) * ∫ (x : Space), gradSq u x) + ∑ i, (∑ i_1, CA ↑i ↑i_1 * ∫ (y : Space), gA (↑i_1) y * u y) ^ 2
  --> h2 : ∑ i, aA ↑i * ∫ (x : Space), gA (↑i) x * u x ^ 2 ≤ ∑ i, bA ↑i * (∫ (x : Space), gA (↑i) x * u x) ^ 2 + ∑ i, wA ↑i * ∫ (x : Space), gA (↑i) x * gradSq u x
  --> h3 : ∑ i, wA ↑i * ∫ (y : Space), gA (↑i) y * gradSq u y ≤ paA 1 * ∫ (a : Space), gradSq u a
  --> h4 : ∑ i, ZA ↑i * ∫ (x : Space), 1 / ‖x - pt (RA ↑i)‖ ^ 2 * u x ^ 2 ≤ 23 * (4 * ∫ (x : Space), gradSq u x)
  simp only [L _ _ hu,one_mul]
  --> ⊢ -paA 0 * ∫ (y : Space), u y ^ 2 ≤ … + ∑ x ∈ range rA, (∑ j ∈ range MA, CA x j * ∫ (y : Space), gA j y * u y) ^ 2
  simp (disch:=fun_prop) only [vvA,sum_range,sub_mul,neg_mul,mul_assoc,sum_mul,integral_add,integral_sub,integral_neg,integral_div,integral_const_mul,integral_finsetSum]
  --> ⊢ -(paA 0 * ∫ (y : Space), u y ^ 2) ≤ (∫ (a : Space), gradSq u a) / 2 + (((-∑ x, aA ↑x * ∫ (a : Space), gA (↑x) a * u a ^ 2) - 1e-6 * ∑ x, ZA ↑x * ∫ (a : Space), 1 / ‖a - pt (RA ↑x)‖ ^ 2 * u a ^ 2) - paA 0 * ∫ (y : Space), u y ^ 2) + ∑ i, (∑ i_1, CA ↑i ↑i_1 * ∫ (y : Space), gA (↑i_1) y * u y) ^ 2
  linarith only [h1,h2,h3,h4]
lemma lowerA (F:MolA.Facts) : lowA≤(molecule 22 11 geometryA).groundEnergy := by
  obtain ⟨fa,fq,fu,fp,fi,ft,fl,fP,fw,fR,fX,fW,_⟩:=id F
  --> fa : ∀ j < MA, 0 < aA j ∧ 0 < alA j;  fq : ∀ j < 32, 0 < qA j ∧ 0 < vA j;  fu : ∀ j < nA, 0 < uaA j
  --> fp : 0 < pA ∧ 0.3 < paA 0 ∧ 0 < NA ∧ ncA 0 0 = 0 ∧ ncA 0 1 = 0 ∧ ncA 0 2 = 0 ∧ ncA 0 3 = 256
  --> fi : ∀ n < NA, ∀ j < lnA n, IA n j < MA ∧ ∀ k < j, IA n k < IA n j
  --> ft : ∀ n < NA, ∀ t < min (chA n) 1, ∀ i < 2, ∀ j < 2, ∀ k < 2, n < chA n + 4 * i + 2 * j + k ∧ chA n + 4 * i + 2 * j + k < NA ∧ ncA (chA n + 4 * i + 2 * j + k) 0 = ncA n 0 + ncA n 3 * ↑i - ncA n 3 / 2 ∧ ncA (chA n + 4 * i + 2 * j + k) 1 = ncA n 1 + ncA n 3 * ↑j - ncA n 3 / 2 ∧ ncA (chA n + 4 * i + 2 * j + k) 2 = ncA n 2 + ncA n 3 * ↑k - ncA n 3 / 2 ∧ ncA (chA n + 4 * i + 2 * j + k) 3 = ncA n 3 / 2
  --> fl : ∀ n < NA, ∀ t < 2, 0 < chA n ∨ ckA 40 t n (ncA n 0) (ncA n 1) (ncA n 2) (ncA n 3) = 0
  --> fP : psd MA fun i j => (if i = j then 1 / bA i else 0) - DA i j + ∑ k ∈ range rA, (FA k i * yA k j + yA k i * FA k j)
  --> fw : ∀ s < 2, ∀ i < 11, 0 < WA s i i;  fR : ∀ j < 8, sq3 (RA j 0) (RA j 1) (RA j 2) < 2500
  --> fX : ∀ j < MA, sq3 (XA j 0) (XA j 1) (XA j 2) < 2500
  --> fW : ∑ j ∈ range MA, wA j * rexp (-alA j * 200 ^ 2) < paA 1;  right✝ : True
  have gt (j:Fin MA):Trial (gA j):=gs_t (fa j j.2).2 _
  rw [(regular_molecule _ _ _).le_groundEnergy_iff]; intro u hu P
  --> u : (Fin 22 → Space) → ℝ;  hu : Test u;  P : (molecule 22 11 geometryA).Allowed u
  --> ⊢ lowA * ∫ (x : Fin 22 → Space), u x ^ 2 ≤ (molecule 22 11 geometryA).energy u
  have wv:Weight vvA := by unfold vvA; simp only [sum_range]; /-> ⊢ Weight fun x => -∑ i, aA ↑i * gA (↑i) x - 1e-6 * ∑ i, ZA ↑i * (1 / ‖x - pt (RA ↑i)‖ ^ 2) - paA 0 -/ fun_prop
  have f (s):=filling_squares (up:=11) s (by norm_num) P hu wv (fun k _=>by simp only [sum_range]; fun_prop) (fun _ _=>zero_le_one) (oneA F)
  --> f : ∀ (s : ℕ), (↑(spinCount 22 11 s) * -paA 0 - ∑ a ∈ range rA, 1 * ∫ (y : Space), (∑ j ∈ range MA, CA a j * gA j y) ^ 2) * ∫ (x : Config 22), u x ^ 2 ≤ ∑ i with spin 11 i = s, ((∫ (x : Config 22), gradSqOf i u x) / 2 + ∫ (x : Config 22), vvA (x i) * u x ^ 2)
  have H:=add_spins (f 0) (f 1)
  --> H : ((↑(spinCount 22 11 0) * -paA 0 - ∑ a ∈ range rA, 1 * ∫ (y : Space), (∑ j ∈ range MA, CA a j * gA j y) ^ 2) * ∫ (x : Config 22), u x ^ 2) + (↑(spinCount 22 11 1) * -paA 0 - ∑ a ∈ range rA, 1 * ∫ (y : Space), (∑ j ∈ range MA, CA a j * gA j y) ^ 2) * ∫ (x : Config 22), u x ^ 2 ≤ ∑ i, ((∫ (x : Config 22), gradSqOf i u x) / 2 + ∫ (x : Config 22), vvA (x i) * u x ^ 2)
  have t:∑ k∈range rA,1*∫ y,(∑ j∈range MA,CA k j*gA j y)^2=trA:=sum_congr rfl fun k _=>by
    --> k : ℕ;  x✝ : k ∈ range rA
    --> ⊢ 1 * ∫ (y : Space), (∑ j ∈ range MA, CA k j * gA j y) ^ 2 = ∑ i ∈ range MA, ∑ j ∈ range MA, CA k i * OA i j * CA k j
    simp only [one_mul,sq]
    --> ⊢ ∫ (y : Space), (∑ j ∈ range MA, CA k j * gA j y) * ∑ j ∈ range MA, CA k j * gA j y = …
    rw [integral_sum_mul_sum _ _ _ _ fun i hi j hj=>by
      --> i : ℕ;  hi : i ∈ range MA;  j : ℕ;  hj : j ∈ range MA  ⊢ Integrable (fun x => gA i x * gA j x) volume
      have a:Trial (gA i):=gt ⟨i,mem_range.1 hi⟩
      have b:Trial (gA j):=gt ⟨j,mem_range.1 hj⟩
      fun_prop]
    --> ⊢ ∑ i ∈ range MA, ∑ j ∈ range MA, (CA k i * ∫ (x : Space), gA i x * gA j x) * CA k j = …
    refine sum_congr rfl fun i hi=>sum_congr rfl fun j hj=>?_
    --> i : ℕ;  hi : i ∈ range MA;  j : ℕ;  hj : j ∈ range MA
    --> ⊢ (CA k i * ∫ (x : Space), gA i x * gA j x) * CA k j = CA k i * OA i j * CA k j
    rw [gA,gA,gs_ov (fa i (mem_range.1 hi)).2 (fa j (mem_range.1 hj)).2]; /-> ⊢ CA k i * ov (alA i) (alA j) (ds (pt (XA i)) (pt (XA j))) * CA k j = CA k i * OA i j * CA k j -/ rfl
  have pw (x:Config 22) (hx:∀ i j,i≠j→x i≠x j):∑ i,vvA (x i)+(nnA-JA)≤(molecule 22 11 geometryA).potential x := by
    choose s s0 hs using fun i=>(allA F (x i)).1
    --> s : Fin 22 → ℝ;  s0 : ∀ (i : Fin 22), s i > 0
    --> hs : ∀ (i : Fin 22), 0 ≤ ∑ j ∈ range MA, aA j * gA j (x i) + ∑ j ∈ range 32, qA j * sof 0 (1 / √(s i + vA j)) (ds (x i) (pt (YA j))) + VA (x i) + paA 0 - 1 / √(2 * π * s i)
    have o:=(onsager_clouds x s0 (range 32) qA (fun j=>pt (YA j)) (v:=vA) fun j hj=>(fq j (mem_range.1 hj)).2).trans (sum_le_sum fun i _=>sum_le_sum fun j hj=>softCoulomb_le _ (norm_pos_iff.2 (sub_ne_zero.2 (hx i j (mem_Iio.1 hj).ne'))))
    --> o : ∑ i, (∑ a ∈ range 32, qA a * softCoulomb (1 / √(s i + vA a)) ‖x i - pt (YA a)‖ - 1 / √(2 * π * s i)) - (∑ a ∈ range 32, ∑ b ∈ range 32, qA a * softCoulomb (1 / √(vA a + vA b)) ‖pt (YA a) - pt (YA b)‖ * qA b) / 2 ≤ ∑ i, ∑ i_1 < i, 1 / ‖x i - x i_1‖
    simp only [sof0] at o
    --> o : ∑ x_1, (∑ x_2 ∈ range 32, qA x_2 * sof 0 (1 / √(s x_1 + vA x_2)) (ds (x x_1) (pt (YA x_2))) - 1 / √(2 * π * s x_1)) - (∑ x ∈ range 32, ∑ x_1 ∈ range 32, qA x * sof 0 (1 / √(vA x + vA x_1)) (ds (pt (YA x)) (pt (YA x_1))) * qA x_1) / 2 ≤ ∑ i, ∑ i_1 < i, 1 / ‖x i - x i_1‖
    change _-JA≤_ at o
    --> o : … - JA ≤ ∑ i, ∑ i_1 < i, 1 / ‖x i - x i_1‖
    have k:∑ i,(vvA (x i)+(geometryA.map fun n=>n.1/‖x i-n.2‖).sum)≤∑ i,(∑ j∈range 32,qA j*sof 0 (1/√(s i+vA j)) (ds (x i) (pt (YA j)))-1/√(2*π*s i)):=sum_le_sum fun i _=>by
      --> i : Fin 22;  x✝ : i ∈ univ
      --> ⊢ vvA (x i) + (List.map (fun n => n.1 / ‖x i - n.2‖) geometryA).sum ≤ ∑ j ∈ range 32, qA j * sof 0 (1 / √(s i + vA j)) (ds (x i) (pt (YA j))) - 1 / √(2 * π * s i)
      have:=hs i
      --> this : 0 ≤ ∑ j ∈ range MA, aA j * gA j (x i) + ∑ j ∈ range 32, qA j * sof 0 (1 / √(s i + vA j)) (ds (x i) (pt (YA j))) + VA (x i) + paA 0 - 1 / √(2 * π * s i)
      simp only [VA,mul_sub,sum_sub_distrib,mul_left_comm (ZA _) 1e-6,←mul_sum] at this
      --> this : 0 ≤ … + (1e-6 * ∑ i_1 ∈ range 8, ZA i_1 * (1 / ‖x i - pt (RA i_1)‖ ^ 2) - ∑ x_1 ∈ range 8, ZA x_1 * (1 / ‖x i - pt (RA x_1)‖)) + paA 0 - 1 / √(2 * π * s i)
      simp only [vvA,geoA,sum_nucleiOf,pt,mul_one_div] at this ⊢
      --> this : 0 ≤ ∑ j ∈ range MA, aA j * gA j (x i) + ∑ j ∈ range 32, qA j * sof 0 (1 / √(s i + vA j)) (ds (x i) !₂[YA j 0, YA j 1, YA j 2]) + (1e-6 * ∑ i_1 ∈ range 8, ZA i_1 / ‖x i - !₂[RA i_1 0, RA i_1 1, RA i_1 2]‖ ^ 2 - ∑ x_1 ∈ range 8, ZA x_1 / ‖x i - !₂[RA x_1 0, RA x_1 1, RA x_1 2]‖) + paA 0 - 1 / √(2 * π * s i)
      --> ⊢ -∑ j ∈ range MA, aA j * gA j (x i) - 1e-6 * ∑ j ∈ range 8, ZA j / ‖x i - !₂[RA j 0, RA j 1, RA j 2]‖ ^ 2 - paA 0 + ∑ x_1 ∈ range 8, ZA x_1 / ‖x i - !₂[RA x_1 0, RA x_1 1, RA x_1 2]‖ ≤ ∑ j ∈ range 32, qA j * sof 0 (1 / √(s i + vA j)) (ds (x i) !₂[YA j 0, YA j 1, YA j 2]) - 1 / √(2 * π * s i)
      linarith only [this]
    simp only [molecule,coulomb,nrA,sum_sub_distrib,sum_add_distrib] at o k ⊢
    --> o : ∑ x_1, … - ∑ x, 1 / √(2 * π * s x) - JA ≤ ∑ i, ∑ i_1 < i, 1 / ‖x i - x i_1‖
    --> k : ∑ x_1, vvA (x x_1) + ∑ x_1, (List.map (fun n => n.1 / ‖x x_1 - n.2‖) geometryA).sum ≤ ∑ x_1, ∑ j ∈ range 32, qA j * sof 0 (1 / √(s x_1 + vA j)) (ds (x x_1) (pt (YA j))) - ∑ x, 1 / √(2 * π * s x)
    --> ⊢ ∑ i, vvA (x i) + (nnA - JA) ≤ ∑ x_1, ∑ j < x_1, 1 / ‖x x_1 - x j‖ - ∑ x_1, (List.map (fun n => n.1 / ‖x x_1 - n.2‖) geometryA).sum + nnA
    linarith only [o,k]
  rw [t] at H
  --> H : ((↑(spinCount 22 11 0) * -paA 0 - trA) * ∫ (x : Config 22), u x ^ 2) + (↑(spinCount 22 11 1) * -paA 0 - trA) * ∫ (x : Config 22), u x ^ 2 ≤ …
  have wm:Weight (molecule 22 11 geometryA).potential := by apply Weight.molecule
  have iv (i:Fin 22):Integrable fun x:Config 22=>vvA (x i)*u x^2 := by fun_prop
  have is:=integrable_finsetSum univ fun i _=>iv i
  --> is : Integrable (fun a => ∑ i, vvA (a i) * u a ^ 2) volume
  have m:∫ x,(∑ i,vvA (x i)*u x^2+(nnA-JA)*u x^2)≤∫ x,(molecule 22 11 geometryA).potential x*u x^2:=integral_mono_ae (is.add (by fun_prop)) (by fun_prop) (ae_distinct.mono fun x hx=>by
    --> x : Config 22;  hx : ∀ (i j : Fin 22), i ≠ j → x i ≠ x j
    --> ⊢ (fun x => ∑ i, vvA (x i) * u x ^ 2 + (nnA - JA) * u x ^ 2) x ≤ (fun x => (molecule 22 11 geometryA).potential x * u x ^ 2) x
    simp only [←sum_mul,←add_mul]; /-> ⊢ (∑ i, vvA (x i) + (nnA - JA)) * u x ^ 2 ≤ (molecule 22 11 geometryA).potential x * u x ^ 2 -/ exact mul_le_mul_of_nonneg_right (pw x hx) (sq_nonneg _))
  rw [integral_add is (by fun_prop),integral_finsetSum _ fun i _=>iv i,integral_const_mul] at m
  --> m : (∑ i, ∫ (a : Config 22), vvA (a i) * u a ^ 2) + (nnA - JA) * ∫ (a : Config 22), u a ^ 2 ≤ …
  rw [energy_eq wm hu.trial]
  --> ⊢ … ≤ ∑ i, (∫ (x : Config 22), gradSqOf i u x) / (2 * (molecule 22 11 geometryA).mass i) + ∫ (x : Fin 22 → Space), (molecule 22 11 geometryA).potential x * u x ^ 2
  simp only [show ∀ i,(molecule 22 11 geometryA).mass i=1 from fun _=>rfl,mul_one,lowA]
  --> ⊢ (nnA - JA - 22 * paA 0 - 2 * trA) * ∫ (x : Fin 22 → Space), u x ^ 2 ≤ ∑ x, (∫ (x_1 : Config 22), gradSqOf x u x_1) / 2 + …
  norm_num [spinCount,sum_add_distrib] at H
  --> H : ((-(11 * paA 0) - trA) * ∫ (x : Config 22), u x ^ 2) + (-(11 * paA 0) - trA) * ∫ (x : Config 22), u x ^ 2 ≤ ∑ x, (∫ (x_1 : Config 22), gradSqOf x u x_1) / 2 + ∑ x, ∫ (x_1 : Config 22), vvA (x_1 x) * u x_1 ^ 2
  linarith only [H,m]
lemma upperA (F:MolA.Facts) : (molecule 22 11 geometryA).groundEnergy≤ upA := by
  obtain ⟨fa,fq,fu,fp,fi,ft,fl,fP,fw,fR,fX,fW,_⟩:=id F
  --> fa : ∀ j < MA, 0 < aA j ∧ 0 < alA j;  fq : ∀ j < 32, 0 < qA j ∧ 0 < vA j;  fu : ∀ j < nA, 0 < uaA j
  --> fp : 0 < pA ∧ 0.3 < paA 0 ∧ 0 < NA ∧ ncA 0 0 = 0 ∧ ncA 0 1 = 0 ∧ ncA 0 2 = 0 ∧ ncA 0 3 = 256
  --> fi : ∀ n < NA, ∀ j < lnA n, IA n j < MA ∧ ∀ k < j, IA n k < IA n j
  --> ft : ∀ n < NA, ∀ t < min (chA n) 1, ∀ i < 2, ∀ j < 2, ∀ k < 2, n < chA n + 4 * i + 2 * j + k ∧ chA n + 4 * i + 2 * j + k < NA ∧ ncA (chA n + 4 * i + 2 * j + k) 0 = ncA n 0 + ncA n 3 * ↑i - ncA n 3 / 2 ∧ ncA (chA n + 4 * i + 2 * j + k) 1 = ncA n 1 + ncA n 3 * ↑j - ncA n 3 / 2 ∧ ncA (chA n + 4 * i + 2 * j + k) 2 = ncA n 2 + ncA n 3 * ↑k - ncA n 3 / 2 ∧ ncA (chA n + 4 * i + 2 * j + k) 3 = ncA n 3 / 2
  --> fl : ∀ n < NA, ∀ t < 2, 0 < chA n ∨ ckA 40 t n (ncA n 0) (ncA n 1) (ncA n 2) (ncA n 3) = 0
  --> fP : psd MA fun i j => (if i = j then 1 / bA i else 0) - DA i j + ∑ k ∈ range rA, (FA k i * yA k j + yA k i * FA k j)
  --> fw : ∀ s < 2, ∀ i < 11, 0 < WA s i i;  fR : ∀ j < 8, sq3 (RA j 0) (RA j 1) (RA j 2) < 2500
  --> fX : ∀ j < MA, sq3 (XA j 0) (XA j 1) (XA j 2) < 2500
  --> fW : ∑ j ∈ range MA, wA j * rexp (-alA j * 200 ^ 2) < paA 1;  right✝ : True
  let b p:=gs (uaA p) (pt (uXA p))
  have hb (p) (h:p<nA):Trial (b p):=gs_t (fu p h) _
  have o (s) (h:s<2):Orbitals 11 (combine nA b (UA s)):=orbitals_of_gramSchmidt hb SA (UCA s) (WA s) (fun p hp q hq=>gs_ov (fu p hp) (fu q hq)) (fun j _ i _=>by rw [WA]) (fun i p=>by rw [UA]) (fw s h)
  have o0:=o 0 (by simp); have o1:=o 1 (by simp)
  --> o0 : Orbitals 11 (combine nA b (UA 0));  o1 : Orbitals 11 (combine nA b (UA 1))
  obtain ⟨t,P,n⟩:=occupy_spec (N:=22) o0 o1 rfl
  --> t : Trial (occupy 22 11 (combine nA b (UA 0)) (combine nA b (UA 1)))
  --> P : Pauli 11 (occupy 22 11 (combine nA b (UA 0)) (combine nA b (UA 1)))
  --> n : ∫ (x : Config 22), occupy 22 11 (combine nA b (UA 0)) (combine nA b (UA 1)) x ^ 2 = 1
  refine (regular_molecule _ _ _).groundEnergy_le ((smoothable_pauli 11).admits t P) (by rw [n]; simp) (le_of_eq ?_)
  --> ⊢ (molecule 22 11 geometryA).energy (occupy 22 11 (combine nA b (UA 0)) (combine nA b (UA 1))) = upA * ∫ (x : Config 22), occupy 22 11 (combine nA b (UA 0)) (combine nA b (UA 1)) x ^ 2
  rw [n,mul_one,←form_self,(elements_molecule 22 11 geometryA).density hb (P:=PA 0) (Q:=PA 1) o0 o1 rfl (fun _ _=>rfl) (fun _ _=>rfl),nrA,upA]
  refine congrArg₂ (fun a b:ℝ=>nnA+a+b/2) ?_ ?_
  --> ⊢ ∑ p ∈ range nA, ∑ q ∈ range nA, (PA 0 p q + PA 1 p q) * form₁ (fun y => -(List.map (fun n => n.1 / ‖y - n.2‖) geometryA).sum) (b p) (b q) = ∑ p ∈ range nA, ∑ q ∈ range nA, (PA 0 p q + PA 1 p q) * HA p q
  · refine sum_congr rfl fun p hp=>sum_congr rfl fun q hq=>congrArg _ ?_
    --> p : ℕ;  hp : p ∈ range nA;  q : ℕ;  hq : q ∈ range nA
    --> ⊢ form₁ (fun y => -(List.map (fun n => n.1 / ‖y - n.2‖) geometryA).sum) (b p) (b q) = HA p q
    rw [mem_range] at hp hq
    --> hp : p < nA;  hq : q < nA
    have tp:=hb p hp; have tq:=hb q hq
    --> tp : Trial (b p);  tq : Trial (b q)
    simp only [geoA,sum_nucleiOf]
    --> ⊢ form₁ (fun y => -∑ x ∈ range 8, ZA x / ‖y - !₂[RA x 0, RA x 1, RA x 2]‖) (b p) (b q) = HA p q
    rw [form₁_eq (by fun_prop) tp tq,HA,sub_eq_add_neg]
    refine congrArg₂ _ ?_ ?_
    --> ⊢ ∑ k, (∫ (x : Space), pd (unit k) (b p) x * pd (unit k) (b q) x) / 2 = ∑ k ∈ range 3, (∏ j ∈ range 3, if j = k then qm_slopes (uaA p) (uXA p j) 0 (uaA q) (uXA q j) 0 else qm_overlap (uaA p) (uXA p j) 0 (uaA q) (uXA q j) 0) / 2
    · simp only [b,gs_gto,gto_slopes (add_pos (fu p hp) (fu q hq)),sum_range,Finset.prod_range,Fin.sum_univ_three,Fin.prod_univ_three]; rfl
    --> ⊢ ∫ (x : Space), (-∑ x_1 ∈ range 8, ZA x_1 / ‖x - !₂[RA x_1 0, RA x_1 1, RA x_1 2]‖) * (b p x * b q x) = -∑ j ∈ range 8, ZA j * (KA p q * (2 * π / (uaA p + uaA q) * boys 0 ((uaA p + uaA q) * sq3 (QA p q 0 - RA j 0) (QA p q 1 - RA j 1) (QA p q 2 - RA j 2))))
    · simp only [neg_mul,integral_neg,sum_mul,div_eq_mul_one_div (ZA _),mul_assoc (ZA _)]
      --> ⊢ -∫ (a : Space), ∑ x ∈ range 8, ZA x * (1 / ‖a - !₂[RA x 0, RA x 1, RA x 2]‖ * (b p a * b q a)) = …
      rw [integral_finsetSum _ (fun _ _=>by clear_value b; /-> x✝ : x✝¹ ∈ range 8  ⊢ Integrable (fun a => ZA x✝¹ * (1 / ‖a - !₂[RA x✝¹ 0, RA x✝¹ 1, RA x✝¹ 2]‖ * (b p a * b q a))) volume -/ fun_prop)]
      --> ⊢ -∑ i ∈ range 8, ∫ (a : Space), ZA i * (1 / ‖a - !₂[RA i 0, RA i 1, RA i 2]‖ * (b p a * b q a)) = …
      simp only [integral_const_mul,b,gs_c (fu p hp) (fu q hq)]; /-> ⊢ -∑ x ∈ range 8, ZA x * (kk (uaA p) (uaA q) (ds (pt (uXA p)) (pt (uXA q))) * (2 * π / (uaA p + uaA q) * boys 0 ((uaA p + uaA q) * ds (productCentre (uaA p) (pt (uXA p)) (uaA q) (pt (uXA q))) !₂[RA x 0, RA x 1, RA x 2]))) = … -/ rfl
  --> ⊢ ∑ p ∈ range nA, ∑ q ∈ range nA, ∑ r ∈ range nA, ∑ s ∈ range nA, ((PA 0 p q + PA 1 p q) * (PA 0 r s + PA 1 r s) - PA 0 p s * PA 0 q r - PA 1 p s * PA 1 q r) * ∫ (y : Space) (z : Space), (b p * b q) y * (b r * b s) z / ‖y - z‖ = ∑ p ∈ range nA, (rowA p p / 2 + ∑ q ∈ range p, rowA p q)
  · have tri (f:ℕ→ℕ→ℝ) (n):∑ p∈range n,∑ q∈range n,f p q=∑ p∈range n,((f p p+f p p)/2+∑ q∈range p,(f p q+f q p)) := by
      induction n with
      --> n : ∫ (x : Config 22), occupy 22 11 (combine nA b (UA 0)) (combine nA b (UA 1)) x ^ 2 = 1
      --> ⊢ ∑ p ∈ range 0, ∑ q ∈ range 0, f p q = ∑ p ∈ range 0, ((f p p + f p p) / 2 + ∑ q ∈ range p, (f p q + f q p))
      | zero => simp
      --> ih : ∑ p ∈ range n, ∑ q ∈ range n, f p q = ∑ p ∈ range n, ((f p p + f p p) / 2 + ∑ q ∈ range p, (f p q + f q p))
      --> ⊢ ∑ p ∈ range (n + 1), ∑ q ∈ range (n + 1), f p q = ∑ p ∈ range (n + 1), …
      | succ n ih => simp only [sum_range_succ,sum_add_distrib] at ih ⊢; linarith only [ih]
    have k (p q):KA p q=KA q p := by simp only [KA,kk,sq3]; congr 1; /-> ⊢ -(uaA p * uaA q / (uaA p + uaA q)) * ((uXA p 0 - uXA q 0) * (uXA p 0 - uXA q 0) + (uXA p 1 - uXA q 1) * (uXA p 1 - uXA q 1) + (uXA p 2 - uXA q 2) * (uXA p 2 - uXA q 2)) = -(uaA q * uaA p / (uaA q + uaA p)) * ((uXA q 0 - uXA p 0) * (uXA q 0 - uXA p 0) + (uXA q 1 - uXA p 1) * (uXA q 1 - uXA p 1) + (uXA q 2 - uXA p 2) * (uXA q 2 - uXA p 2)) -/ ring
    have c (p q k):QA p q k=QA q p k := by simp only [QA,add_comm]
    have g1 (p q r s):GA p q r s=GA q p r s := by simp only [GA,k p q,c p q,add_comm (uaA p) (uaA q)]
    have g2 (p q r s):(if r<s then (if s<r then 0 else GA p q s r) else (if r<s then 0 else GA p q r s))=GA p q r s := by
      split_ifs
      --> h✝¹ : r < s;  h✝ : s < r  ⊢ 0 = GA p q r s
      · omega
      --> h✝¹ : r < s;  h✝ : ¬s < r  ⊢ GA p q s r = GA p q r s
      · simp only [GA,k s r,c s r,add_comm (uaA s) (uaA r)]
      --> h✝ : ¬r < s  ⊢ GA p q r s = GA p q r s
      · rfl
    let f p q:=∑ r∈range nA,∑ s∈range nA,((PA 0 p q+PA 1 p q)*(PA 0 r s+PA 1 r s)-PA 0 p s*PA 0 q r-PA 1 p s*PA 1 q r)*GA p q r s
    have e (p q):rowA p q=f p q+f q p := by simp only [rowA,g2,f,g1 q p]
    simp only [e]; rw [←tri f]
    --> ⊢ … = ∑ p ∈ range nA, ∑ q ∈ range nA, f p q
    refine sum_congr rfl fun p hp=>sum_congr rfl fun q hq=>sum_congr rfl fun r hr=>sum_congr rfl fun s hs=>congrArg _ ?_
    --> p : ℕ;  hp : p ∈ range nA;  q : ℕ;  hq : q ∈ range nA;  r : ℕ;  hr : r ∈ range nA;  s : ℕ
    --> hs : s ∈ range nA  ⊢ ∫ (y : Space) (z : Space), (b p * b q) y * (b r * b s) z / ‖y - z‖ = GA p q r s
    rw [mem_range] at hp hq hr hs
    --> hp : p < nA;  hq : q < nA;  hr : r < nA;  hs : s < nA
    exact gs_4 (fu p hp) (fu q hq) (fu r hr) (fu s hs)
end
end

-- Module MolB
def MolB.Facts : Prop :=
  (∀ «j» : ℕ, «j» < Numerics.«MB» → (((0 : ℝ) < (Numerics.«aB» «j»)) ∧ ((0 : ℝ) < (Numerics.«alB» «j»)))) ∧
  (∀ «j» : ℕ, «j» < (32 : ℕ) → (((0 : ℝ) < (Numerics.«qB» «j»)) ∧ ((0 : ℝ) < (Numerics.«vB» «j»)))) ∧
  (∀ «j» : ℕ, «j» < Numerics.«nB» → ((0 : ℝ) < (Numerics.«uaB» … (the rest restates the numerics in Lean)
section
noncomputable section
open QM Real Finset Numerics
def VB (x:Space) := ∑ j∈range 8,ZB j*(1e-6*(1/‖x-pt (RB j)‖^2)-1/‖x-pt (RB j)‖)
def gB (j:ℕ) := gs (alB j) (pt (XB j))
def LoB (x:Space) := ∃ s>0,0≤∑ j∈range MB,aB j*gB j x+∑ j∈range 32,qB j*sof 0 (1/√(s+vB j)) (ds x (pt (YB j)))+VB x+paB 0-1/√(2*π*s)
def HiB (x:Space) := ∑ j∈range MB,wB j*gB j x≤ paB 1
lemma ZpB (j) : 0≤ZB j := by unfold ZB; split_ifs <;> norm_num
lemma ZsB : ∑ j∈range 8,ZB j=23 := by norm_num [sum_range_succ,ZB]
lemma geoB : geometryB=nucleiOf 8 ZB RB := rfl
lemma nrB : nuclearRepulsion geometryB=nnB := by rw [geoB,nuclearRepulsion_nucleiOf]; /-> ⊢ ∑ a ∈ range 8, ∑ b ∈ range a, ZB a * ZB b / √(∑ k ∈ range 3, (RB a k - RB b k) ^ 2) = nnB -/ rfl
lemma lokB (F:MolB.Facts) {n a b c h s x} (hn:n<NB) (hs:0<s) (B:Bx (pt (vec a b c)) h x) (H:loB n a b c h s=0) : LoB x := by
  obtain ⟨fa,fq,fu,fp,fi,ft,fl,fP,fw,fR,fX,fW,_⟩:=id F
  --> fa : ∀ j < MB, 0 < aB j ∧ 0 < alB j;  fq : ∀ j < 32, 0 < qB j ∧ 0 < vB j;  fu : ∀ j < nB, 0 < uaB j
  --> fp : 0 < pB ∧ 0.3 < paB 0 ∧ 0 < NB ∧ ncB 0 0 = 0 ∧ ncB 0 1 = 0 ∧ ncB 0 2 = 0 ∧ ncB 0 3 = 256
  --> fi : ∀ n < NB, ∀ j < lnB n, IB n j < MB ∧ ∀ k < j, IB n k < IB n j
  --> ft : ∀ n < NB, ∀ t < min (chB n) 1, ∀ i < 2, ∀ j < 2, ∀ k < 2, n < chB n + 4 * i + 2 * j + k ∧ chB n + 4 * i + 2 * j + k < NB ∧ ncB (chB n + 4 * i + 2 * j + k) 0 = ncB n 0 + ncB n 3 * ↑i - ncB n 3 / 2 ∧ ncB (chB n + 4 * i + 2 * j + k) 1 = ncB n 1 + ncB n 3 * ↑j - ncB n 3 / 2 ∧ ncB (chB n + 4 * i + 2 * j + k) 2 = ncB n 2 + ncB n 3 * ↑k - ncB n 3 / 2 ∧ ncB (chB n + 4 * i + 2 * j + k) 3 = ncB n 3 / 2
  --> fl : ∀ n < NB, ∀ t < 2, 0 < chB n ∨ ckB 40 t n (ncB n 0) (ncB n 1) (ncB n 2) (ncB n 3) = 0
  --> fP : psd MB fun i j => (if i = j then 1 / bB i else 0) - DB i j + ∑ k ∈ range rB, (FB k i * yB k j + yB k i * FB k j)
  --> fw : ∀ s < 2, ∀ i < 11, 0 < WB s i i;  fR : ∀ j < 8, sq3 (RB j 0) (RB j 1) (RB j 2) < 2500
  --> fX : ∀ j < MB, sq3 (XB j 0) (XB j 1) (XB j 2) < 2500
  --> fW : ∑ j ∈ range MB, wB j * rexp (-alB j * 200 ^ 2) < paB 1;  right✝ : True
  have k:=B.l (of_not_not fun k=>one_ne_zero ((if_neg k).symm.trans H))
  let C:=pt (vec a b c)
  have h1:=sl (lnB n) (fun j=>XB (IB n j)) (vec a b c) x (fun j=>aB (IB n j)*exp (-alB (IB n j)*ds C (pt (XB (IB n j))))) (fun j=> -alB (IB n j)*(aB (IB n j)*exp (-alB (IB n j)*ds C (pt (XB (IB n j)))))) (fun j=>aB (IB n j)*gB (IB n j) x) fun j hj=>by
    --> j : ℕ;  hj : j < lnB n
    --> ⊢ aB (IB n j) * rexp (-alB (IB n j) * ds C (pt (XB (IB n j)))) + -alB (IB n j) * (aB (IB n j) * rexp (-alB (IB n j) * ds C (pt (XB (IB n j))))) * (ds x (pt (XB (IB n j))) - ds (pt (vec a b c)) (pt (XB (IB n j)))) ≤ aB (IB n j) * gB (IB n j) x
    have:=mul_le_mul_of_nonneg_left (etan (alB (IB n j)) (ds C (pt (XB (IB n j)))) (ds x (pt (XB (IB n j))))) (fa _ (fi n hn j hj).1).1.le
    --> this : aB (IB n j) * (rexp (-alB (IB n j) * ds C (pt (XB (IB n j)))) + -alB (IB n j) * rexp (-alB (IB n j) * ds C (pt (XB (IB n j)))) * (ds x (pt (XB (IB n j))) - ds C (pt (XB (IB n j))))) ≤ aB (IB n j) * rexp (-alB (IB n j) * ds x (pt (XB (IB n j))))
    simp only [gB,gs,←ds_eq]; /-> ⊢ … ≤ aB (IB n j) * rexp (-alB (IB n j) * ds x (pt (XB (IB n j)))) -/ linarith
  have h2:=sl 32 YB (vec a b c) x (fun j=>qB j*sof 0 (1/√(s+vB j)) (ds C (pt (YB j)))) (fun j=>qB j*(-((1/√(s+vB j))^2)*sof 1 (1/√(s+vB j)) (ds C (pt (YB j))))) (fun j=>qB j*sof 0 (1/√(s+vB j)) (ds x (pt (YB j)))) fun j hj=>by
    --> j : ℕ;  hj : j < 32
    --> ⊢ qB j * sof 0 (1 / √(s + vB j)) (ds C (pt (YB j))) + qB j * (-(1 / √(s + vB j)) ^ 2 * sof 1 (1 / √(s + vB j)) (ds C (pt (YB j)))) * (ds x (pt (YB j)) - ds (pt (vec a b c)) (pt (YB j))) ≤ qB j * sof 0 (1 / √(s + vB j)) (ds x (pt (YB j)))
    linarith [mul_le_mul_of_nonneg_left (stan (m:=1/√(s+vB j)) (by positivity) (ds C (pt (YB j))) (ds x (pt (YB j)))) (fq j hj).1.le]
  have h3:_≤VB x:=sl 8 RB (vec a b c) x (fun j=>ZB j*cv (√(ds C (pt (RB j)))) (1.7321*h)) (fun j=>ZB j*cm (√(ds C (pt (RB j)))) (1.7321*h)) _ fun j hj=>by
    --> j : ℕ;  hj : j < 8
    --> ⊢ ZB j * cv (√(ds C (pt (RB j)))) (1.7321 * h) + ZB j * cm (√(ds C (pt (RB j)))) (1.7321 * h) * (ds x (pt (RB j)) - ds (pt (vec a b c)) (pt (RB j))) ≤ ZB j * (1e-6 * (1 / ‖x - pt (RB j)‖ ^ 2) - 1 / ‖x - pt (RB j)‖)
    simp only [ds_eq,sqrt_sq (norm_nonneg _)]
    --> ⊢ ZB j * cv ‖C - pt (RB j)‖ (1.7321 * h) + ZB j * cm ‖C - pt (RB j)‖ (1.7321 * h) * (‖x - pt (RB j)‖ ^ 2 - ‖pt (vec a b c) - pt (RB j)‖ ^ 2) ≤ …
    linarith [mul_le_mul_of_nonneg_left (ctan (B.r (pt (RB j)))) (ZpB j)]
  --> h3 : ∑ j ∈ range 8, ZB j * cv (√(ds C (pt (RB j)))) (1.7321 * h) + lin (pt (vec a b c)) x (∑ j ∈ range 8, ZB j * cm (√(ds C (pt (RB j)))) (1.7321 * h)) (∑ j ∈ range 8, ZB j * cm (√(ds C (pt (RB j)))) (1.7321 * h) * (vec a b c 0 - RB j 0)) (∑ j ∈ range 8, ZB j * cm (√(ds C (pt (RB j)))) (1.7321 * h) * (vec a b c 1 - RB j 1)) (∑ j ∈ range 8, ZB j * cm (√(ds C (pt (RB j)))) (1.7321 * h) * (vec a b c 2 - RB j 2)) ≤ VB x
  have h4:=subl (fi n hn) (fun j=>aB j*gB j x) fun j hj=>mul_nonneg (fa j hj).1.le (exp_pos _).le
  --> h4 : ∑ j ∈ range (lnB n), aB (IB n j) * gB (IB n j) x ≤ ∑ j ∈ range MB, aB j * gB j x
  have e (f):ds C (pt f)=sq3 (a-f 0) (b-f 1) (c-f 2):=rfl
  have e0:vec a b c 0=a:=rfl
  have e1:vec a b c 1=b:=rfl
  have e2:vec a b c 2=c:=rfl
  simp only [e,e0,e1,e2,lin] at h1 h2 h3 k
  exact ⟨s,hs,by linarith only [h1,h2,h3,h4,k]⟩
lemma hikB (F:MolB.Facts) {n a b c h x} (hn:n<NB) (B0:Bx (pt (ncB n)) (ncB n 3) x) (B:Bx (pt (vec a b c)) h x) (H:hiB n a b c h=0) : HiB x := by
  obtain ⟨fa,fq,fu,fp,fi,ft,fl,fP,fw,fR,fX,fW,_⟩:=id F
  --> fa : ∀ j < MB, 0 < aB j ∧ 0 < alB j;  fq : ∀ j < 32, 0 < qB j ∧ 0 < vB j;  fu : ∀ j < nB, 0 < uaB j
  --> fp : 0 < pB ∧ 0.3 < paB 0 ∧ 0 < NB ∧ ncB 0 0 = 0 ∧ ncB 0 1 = 0 ∧ ncB 0 2 = 0 ∧ ncB 0 3 = 256
  --> fi : ∀ n < NB, ∀ j < lnB n, IB n j < MB ∧ ∀ k < j, IB n k < IB n j
  --> ft : ∀ n < NB, ∀ t < min (chB n) 1, ∀ i < 2, ∀ j < 2, ∀ k < 2, n < chB n + 4 * i + 2 * j + k ∧ chB n + 4 * i + 2 * j + k < NB ∧ ncB (chB n + 4 * i + 2 * j + k) 0 = ncB n 0 + ncB n 3 * ↑i - ncB n 3 / 2 ∧ ncB (chB n + 4 * i + 2 * j + k) 1 = ncB n 1 + ncB n 3 * ↑j - ncB n 3 / 2 ∧ ncB (chB n + 4 * i + 2 * j + k) 2 = ncB n 2 + ncB n 3 * ↑k - ncB n 3 / 2 ∧ ncB (chB n + 4 * i + 2 * j + k) 3 = ncB n 3 / 2
  --> fl : ∀ n < NB, ∀ t < 2, 0 < chB n ∨ ckB 40 t n (ncB n 0) (ncB n 1) (ncB n 2) (ncB n 3) = 0
  --> fP : psd MB fun i j => (if i = j then 1 / bB i else 0) - DB i j + ∑ k ∈ range rB, (FB k i * yB k j + yB k i * FB k j)
  --> fw : ∀ s < 2, ∀ i < 11, 0 < WB s i i;  fR : ∀ j < 8, sq3 (RB j 0) (RB j 1) (RB j 2) < 2500
  --> fX : ∀ j < MB, sq3 (XB j 0) (XB j 1) (XB j 2) < 2500
  --> fW : ∑ j ∈ range MB, wB j * rexp (-alB j * 200 ^ 2) < paB 1;  right✝ : True
  have k:=B.l (of_not_not fun k=>one_ne_zero ((if_neg k).symm.trans H))
  let C:=pt (vec a b c)
  have wp (j) (hj:j<MB):0≤ wB j := by obtain ⟨_,_⟩:=fa j hj; unfold wB; /-> left✝ : 0 < aB j;  right✝ : 0 < alB j  ⊢ 0 ≤ aB j / (2 * alB j) -/ positivity
  have h1:=sl (lnB n) (fun j=>XB (IB n j)) (vec a b c) x (fun j=>wB (IB n j)*gv (alB (IB n j)) (ds C (pt (XB (IB n j)))) (1.7321*h)) (fun j=>wB (IB n j)*gm (alB (IB n j)) (ds C (pt (XB (IB n j)))) (1.7321*h)) (fun j=> -(wB (IB n j)*gB (IB n j) x)) fun j hj=>by
    --> j : ℕ;  hj : j < lnB n
    --> ⊢ wB (IB n j) * gv (alB (IB n j)) (ds C (pt (XB (IB n j)))) (1.7321 * h) + wB (IB n j) * gm (alB (IB n j)) (ds C (pt (XB (IB n j)))) (1.7321 * h) * (ds x (pt (XB (IB n j))) - ds (pt (vec a b c)) (pt (XB (IB n j)))) ≤ -(wB (IB n j) * gB (IB n j) x)
    have i:=(fi n hn j hj).1
    --> i : IB n j < MB
    simp only [gB,gs,ds_eq]
    --> ⊢ wB (IB n j) * gv (alB (IB n j)) (‖C - pt (XB (IB n j))‖ ^ 2) (1.7321 * h) + wB (IB n j) * gm (alB (IB n j)) (‖C - pt (XB (IB n j))‖ ^ 2) (1.7321 * h) * (‖x - pt (XB (IB n j))‖ ^ 2 - ‖pt (vec a b c) - pt (XB (IB n j))‖ ^ 2) ≤ -(wB (IB n j) * rexp (-alB (IB n j) * ‖x - pt (XB (IB n j))‖ ^ 2))
    linarith [mul_le_mul_of_nonneg_left (gtan (fa _ i).2 (norm_nonneg _) (norm_nonneg _) (B.r (pt (XB (IB n j))))) (wp _ i)]
  let f j:=wB j*far (alB j) (ds (pt (ncB n)) (pt (XB j))) (1.7321*ncB n 3)
  have h4:=subl (fi n hn) (fun j=>f j-wB j*gB j x) fun j hj=>sub_nonneg.2 (mul_le_mul_of_nonneg_left (by rw [ds_eq]; exact farle (fa j hj).2 (norm_nonneg _) (norm_nonneg _) (B0.r _)) (wp j hj))
  --> h4 : ∑ j ∈ range (lnB n), (f (IB n j) - wB (IB n j) * gB (IB n j) x) ≤ ∑ j ∈ range MB, (f j - wB j * gB j x)
  have t:tlB n=∑ j∈range MB,f j-∑ j∈range (lnB n),f (IB n j):=rfl
  have e (f):ds C (pt f)=sq3 (a-f 0) (b-f 1) (c-f 2):=rfl
  have e0:vec a b c 0=a:=rfl
  have e1:vec a b c 1=b:=rfl
  have e2:vec a b c 2=c:=rfl
  simp only [e,e0,e1,e2,lin,sum_neg_distrib,sum_sub_distrib] at h1 h4 k
  --> h4 : ∑ x ∈ range (lnB n), f (IB n x) - ∑ x_1 ∈ range (lnB n), wB (IB n x_1) * gB (IB n x_1) x ≤ ∑ x ∈ range MB, f x - ∑ x_1 ∈ range MB, wB x_1 * gB x_1 x
  unfold HiB; /-> ⊢ ∑ j ∈ range MB, wB j * gB j x ≤ paB 1 -/ linarith only [h1,h4,k,t]
lemma treeB (F:MolB.Facts) (x t) (ht:t<2) (n) (hn:n<NB) (B0:Bx (pt (ncB n)) (ncB n 3) x) : if t=0 then LoB x else HiB x := by
  obtain ⟨fa,fq,fu,fp,fi,ft,fl,fP,fw,fR,fX,fW,_⟩:=id F
  --> fa : ∀ j < MB, 0 < aB j ∧ 0 < alB j;  fq : ∀ j < 32, 0 < qB j ∧ 0 < vB j;  fu : ∀ j < nB, 0 < uaB j
  --> fp : 0 < pB ∧ 0.3 < paB 0 ∧ 0 < NB ∧ ncB 0 0 = 0 ∧ ncB 0 1 = 0 ∧ ncB 0 2 = 0 ∧ ncB 0 3 = 256
  --> fi : ∀ n < NB, ∀ j < lnB n, IB n j < MB ∧ ∀ k < j, IB n k < IB n j
  --> ft : ∀ n < NB, ∀ t < min (chB n) 1, ∀ i < 2, ∀ j < 2, ∀ k < 2, n < chB n + 4 * i + 2 * j + k ∧ chB n + 4 * i + 2 * j + k < NB ∧ ncB (chB n + 4 * i + 2 * j + k) 0 = ncB n 0 + ncB n 3 * ↑i - ncB n 3 / 2 ∧ ncB (chB n + 4 * i + 2 * j + k) 1 = ncB n 1 + ncB n 3 * ↑j - ncB n 3 / 2 ∧ ncB (chB n + 4 * i + 2 * j + k) 2 = ncB n 2 + ncB n 3 * ↑k - ncB n 3 / 2 ∧ ncB (chB n + 4 * i + 2 * j + k) 3 = ncB n 3 / 2
  --> fl : ∀ n < NB, ∀ t < 2, 0 < chB n ∨ ckB 40 t n (ncB n 0) (ncB n 1) (ncB n 2) (ncB n 3) = 0
  --> fP : psd MB fun i j => (if i = j then 1 / bB i else 0) - DB i j + ∑ k ∈ range rB, (FB k i * yB k j + yB k i * FB k j)
  --> fw : ∀ s < 2, ∀ i < 11, 0 < WB s i i;  fR : ∀ j < 8, sq3 (RB j 0) (RB j 1) (RB j 2) < 2500
  --> fX : ∀ j < MB, sq3 (XB j 0) (XB j 1) (XB j 2) < 2500
  --> fW : ∑ j ∈ range MB, wB j * rexp (-alB j * 200 ^ 2) < paB 1;  right✝ : True
  rcases fl n hn t ht with p|p
  --> p : 0 < chB n
  · obtain ⟨i,hi,j,hj,k,hk,B⟩:=Bx.split (a:=ncB n 0) (b:=ncB n 1) (c:=ncB n 2) B0
    --> i : ℕ;  hi : i < 2;  j : ℕ;  hj : j < 2;  k : ℕ;  hk : k < 2
    --> B : Bx (pt (vec (ncB n 0 + ncB n 3 * ↑i - ncB n 3 / 2) (ncB n 1 + ncB n 3 * ↑j - ncB n 3 / 2) (ncB n 2 + ncB n 3 * ↑k - ncB n 3 / 2))) (ncB n 3 / 2) x
    obtain ⟨l,u,a,b,c,d⟩:=ft n hn 0 (by omega) i hi j hj k hk
    --> l : n < chB n + 4 * i + 2 * j + k;  u : chB n + 4 * i + 2 * j + k < NB
    --> a : ncB (chB n + 4 * i + 2 * j + k) 0 = ncB n 0 + ncB n 3 * ↑i - ncB n 3 / 2
    --> b : ncB (chB n + 4 * i + 2 * j + k) 1 = ncB n 1 + ncB n 3 * ↑j - ncB n 3 / 2
    --> c : ncB (chB n + 4 * i + 2 * j + k) 2 = ncB n 2 + ncB n 3 * ↑k - ncB n 3 / 2
    --> d : ncB (chB n + 4 * i + 2 * j + k) 3 = ncB n 3 / 2
    rw [←a,←b,←c,←d] at B
    --> B : Bx (pt (vec (ncB (chB n + 4 * i + 2 * j + k) 0) (ncB (chB n + 4 * i + 2 * j + k) 1) (ncB (chB n + 4 * i + 2 * j + k) 2))) (ncB (chB n + 4 * i + 2 * j + k) 3) x
    exact treeB F x t ht _ u B
  --> p : ckB 40 t n (ncB n 0) (ncB n 1) (ncB n 2) (ncB n 3) = 0
  · suffices ∀ f a b c h,ckB f t n a b c h=0→Bx (pt (vec a b c)) h x→if t=0 then LoB x else HiB x from this _ _ _ _ _ p B0
    --> ⊢ ∀ (f : ℕ) (a b c h : ℝ), ckB f t n a b c h = 0 → Bx (pt (vec a b c)) h x → if t = 0 then LoB x else HiB x
    intro f; induction f with
    --> ⊢ ∀ (a b c h : ℝ), ckB 0 t n a b c h = 0 → Bx (pt (vec a b c)) h x → if t = 0 then LoB x else HiB x
    | zero => intro a b c h H; rw [ckB] at H; /-> a b c h : ℝ;  H : (if 0 = 0 then 1 else if (if t = 0 then loB n a b c h (sB a b c) else hiB n a b c h) = 0 then 0 else ∑ i ∈ range 2, ∑ j ∈ range 2, ∑ k ∈ range 2, ckB (0 - 1) t n (a + h * ↑i - h / 2) (b + h * ↑j - h / 2) (c + h * ↑k - h / 2) (h / 2)) = 0 -/ simp at H
    | succ f ih =>
      --> f : ℕ
      --> ih : ∀ (a b c h : ℝ), ckB f t n a b c h = 0 → Bx (pt (vec a b c)) h x → if t = 0 then LoB x else HiB x
      --> ⊢ ∀ (a b c h : ℝ), ckB (f + 1) t n a b c h = 0 → Bx (pt (vec a b c)) h x → if t = 0 then LoB x else HiB x
      intro a b c h H B
      --> a b c h : ℝ;  H : ckB (f + 1) t n a b c h = 0;  B : Bx (pt (vec a b c)) h x
      rw [ckB,if_neg (by omega)] at H
      --> H : (if (if t = 0 then loB n a b c h (sB a b c) else hiB n a b c h) = 0 then 0 else ∑ i ∈ range 2, ∑ j ∈ range 2, ∑ k ∈ range 2, ckB (f + 1 - 1) t n (a + h * ↑i - h / 2) (b + h * ↑j - h / 2) (c + h * ↑k - h / 2) (h / 2)) = 0
      by_cases q:(if t=0 then loB n a b c h (sB a b c) else hiB n a b c h)=0
      --> q : (if t = 0 then loB n a b c h (sB a b c) else hiB n a b c h) = 0
      · clear H ih; split_ifs at q ⊢
        --> h✝ : t = 0;  q : loB n a b c h (sB a b c) = 0  ⊢ LoB x
        · exact lokB F hn (lt_max_of_lt_left (by norm_num)) B q
        --> h✝ : ¬t = 0;  q : hiB n a b c h = 0  ⊢ HiB x
        · exact hikB F hn B0 B q
      --> q : ¬(if t = 0 then loB n a b c h (sB a b c) else hiB n a b c h) = 0
      · rw [if_neg q] at H
        --> H : ∑ i ∈ range 2, ∑ j ∈ range 2, ∑ k ∈ range 2, ckB (f + 1 - 1) t n (a + h * ↑i - h / 2) (b + h * ↑j - h / 2) (c + h * ↑k - h / 2) (h / 2) = 0
        simp only [sum_eq_zero_iff,mem_range] at H
        --> H : ∀ i < 2, ∀ i_1 < 2, ∀ i_2 < 2, ckB (f + 1 - 1) t n (a + h * ↑i - h / 2) (b + h * ↑i_1 - h / 2) (c + h * ↑i_2 - h / 2) (h / 2) = 0
        obtain ⟨i,hi,j,hj,k,hk,B⟩:=B.split
        --> i : ℕ;  hi : i < 2;  j : ℕ;  hj : j < 2;  k : ℕ;  hk : k < 2
        --> B : Bx (pt (vec (a + h * ↑i - h / 2) (b + h * ↑j - h / 2) (c + h * ↑k - h / 2))) (h / 2) x
        exact ih _ _ _ _ (H i hi j hj k hk) B
termination_by NB-n
decreasing_by omega
lemma allB (F:MolB.Facts) (x) : LoB x ∧ HiB x := by
  obtain ⟨fa,fq,fu,fp,fi,ft,fl,fP,fw,fR,fX,fW,_⟩:=id F
  --> fa : ∀ j < MB, 0 < aB j ∧ 0 < alB j;  fq : ∀ j < 32, 0 < qB j ∧ 0 < vB j;  fu : ∀ j < nB, 0 < uaB j
  --> fp : 0 < pB ∧ 0.3 < paB 0 ∧ 0 < NB ∧ ncB 0 0 = 0 ∧ ncB 0 1 = 0 ∧ ncB 0 2 = 0 ∧ ncB 0 3 = 256
  --> fi : ∀ n < NB, ∀ j < lnB n, IB n j < MB ∧ ∀ k < j, IB n k < IB n j
  --> ft : ∀ n < NB, ∀ t < min (chB n) 1, ∀ i < 2, ∀ j < 2, ∀ k < 2, n < chB n + 4 * i + 2 * j + k ∧ chB n + 4 * i + 2 * j + k < NB ∧ ncB (chB n + 4 * i + 2 * j + k) 0 = ncB n 0 + ncB n 3 * ↑i - ncB n 3 / 2 ∧ ncB (chB n + 4 * i + 2 * j + k) 1 = ncB n 1 + ncB n 3 * ↑j - ncB n 3 / 2 ∧ ncB (chB n + 4 * i + 2 * j + k) 2 = ncB n 2 + ncB n 3 * ↑k - ncB n 3 / 2 ∧ ncB (chB n + 4 * i + 2 * j + k) 3 = ncB n 3 / 2
  --> fl : ∀ n < NB, ∀ t < 2, 0 < chB n ∨ ckB 40 t n (ncB n 0) (ncB n 1) (ncB n 2) (ncB n 3) = 0
  --> fP : psd MB fun i j => (if i = j then 1 / bB i else 0) - DB i j + ∑ k ∈ range rB, (FB k i * yB k j + yB k i * FB k j)
  --> fw : ∀ s < 2, ∀ i < 11, 0 < WB s i i;  fR : ∀ j < 8, sq3 (RB j 0) (RB j 1) (RB j 2) < 2500
  --> fX : ∀ j < MB, sq3 (XB j 0) (XB j 1) (XB j 2) < 2500
  --> fW : ∑ j ∈ range MB, wB j * rexp (-alB j * 200 ^ 2) < paB 1;  right✝ : True
  obtain ⟨_,ka,n0,a,b,c,d⟩:=fp
  --> left✝ : 0 < pB;  ka : 0.3 < paB 0;  n0 : 0 < NB;  a : ncB 0 0 = 0;  b : ncB 0 1 = 0;  c : ncB 0 2 = 0
  --> d : ncB 0 3 = 256
  by_cases h:‖x‖≤256
  --> h : ‖x‖ ≤ 256
  · have k (i):|x i|≤256:=(PiLp.norm_apply_le x i).trans h
    have B:Bx (pt (ncB 0)) (ncB 0 3) x := by simp [Bx,pt,a,b,c,d,k]
    exact ⟨treeB F x 0 (by simp) 0 n0 B,treeB F x 1 (by simp) 0 n0 B⟩
  --> h : ¬‖x‖ ≤ 256
  have r (f:ℕ→ℝ) (k:sq3 (f 0) (f 1) (f 2)<2500):200≤‖x-pt f‖ := by
    have:ds (pt f) 0<2500 := by simpa [ds,pt] using k
    rw [ds_eq,sub_zero] at this
    --> this : ‖pt f‖ ^ 2 < 2500
    have:‖pt f‖≤50 := by nlinarith only [this]
    linarith [norm_sub_norm_le x (pt f)]
  constructor
  --> ⊢ LoB x
  · refine ⟨100,by simp,?_⟩
    --> ⊢ 0 ≤ ∑ j ∈ range MB, aB j * gB j x + ∑ j ∈ range 32, qB j * sof 0 (1 / √(100 + vB j)) (ds x (pt (YB j))) + VB x + paB 0 - 1 / √(2 * π * 100)
    have h1:0≤∑ j∈range MB,aB j*gB j x:=sum_nonneg fun j hj=>mul_nonneg (fa j (mem_range.1 hj)).1.le (exp_pos _).le
    have h2:0≤∑ j∈range 32,qB j*sof 0 (1/√(100+vB j)) (ds x (pt (YB j))):=sum_nonneg fun j hj=>mul_nonneg (fq j (mem_range.1 hj)).1.le (by rw [←sof0]; apply softCoulomb_nonneg; /-> j : ℕ;  hj : j ∈ range 32  ⊢ 0 ≤ 1 / √(100 + vB j) -/ positivity)
    have h3:∑ j∈range 8,ZB j*(0-1/200)≤VB x:=sum_le_sum fun j hj=>mul_le_mul_of_nonneg_left (sub_le_sub (by positivity) (one_div_le_one_div_of_le (by simp) (r _ (fR j (mem_range.1 hj))))) (ZpB j)
    rw [←sum_mul,ZsB] at h3
    --> h3 : 23 * (0 - 1 / 200) ≤ VB x
    have:1/√(2*π*100)≤1/10:=one_div_le_one_div_of_le (by simp) (le_sqrt_of_sq_le (by linarith [pi_gt_three]))
    linarith
  --> ⊢ HiB x
  · refine le_trans (sum_le_sum fun j hj=>?_) fW.le
    --> j : ℕ;  hj : j ∈ range MB  ⊢ wB j * gB j x ≤ wB j * rexp (-alB j * 200 ^ 2)
    obtain ⟨_,_⟩:=fa j (mem_range.1 hj)
    --> left✝ : 0 < aB j;  right✝ : 0 < alB j
    have:=r _ (fX j (mem_range.1 hj))
    --> this : 200 ≤ ‖x - pt (XB j)‖
    simp only [gB,gs,wB,neg_mul]; /-> ⊢ aB j / (2 * alB j) * rexp (-(alB j * ‖x - pt (XB j)‖ ^ 2)) ≤ aB j / (2 * alB j) * rexp (-(alB j * 200 ^ 2)) -/ gcongr
def vvB (x:Space) := -(∑ j∈range MB,aB j*gB j x)-1e-6*∑ j∈range 8,ZB j*(1/‖x-pt (RB j)‖^2)-paB 0
lemma oneB (F:MolB.Facts) (u) (hu:Test u) : -paB 0*∫ y,u y^2≤ form₁ vvB u u+∑ k∈range rB,1*(∫ y,(∑ j∈range MB,CB k j*gB j y)*u y)^2 := by
  obtain ⟨fa,fq,fu,fp,fi,ft,fl,fP,fw,fR,fX,fW,_⟩:=id F
  --> fa : ∀ j < MB, 0 < aB j ∧ 0 < alB j;  fq : ∀ j < 32, 0 < qB j ∧ 0 < vB j;  fu : ∀ j < nB, 0 < uaB j
  --> fp : 0 < pB ∧ 0.3 < paB 0 ∧ 0 < NB ∧ ncB 0 0 = 0 ∧ ncB 0 1 = 0 ∧ ncB 0 2 = 0 ∧ ncB 0 3 = 256
  --> fi : ∀ n < NB, ∀ j < lnB n, IB n j < MB ∧ ∀ k < j, IB n k < IB n j
  --> ft : ∀ n < NB, ∀ t < min (chB n) 1, ∀ i < 2, ∀ j < 2, ∀ k < 2, n < chB n + 4 * i + 2 * j + k ∧ chB n + 4 * i + 2 * j + k < NB ∧ ncB (chB n + 4 * i + 2 * j + k) 0 = ncB n 0 + ncB n 3 * ↑i - ncB n 3 / 2 ∧ ncB (chB n + 4 * i + 2 * j + k) 1 = ncB n 1 + ncB n 3 * ↑j - ncB n 3 / 2 ∧ ncB (chB n + 4 * i + 2 * j + k) 2 = ncB n 2 + ncB n 3 * ↑k - ncB n 3 / 2 ∧ ncB (chB n + 4 * i + 2 * j + k) 3 = ncB n 3 / 2
  --> fl : ∀ n < NB, ∀ t < 2, 0 < chB n ∨ ckB 40 t n (ncB n 0) (ncB n 1) (ncB n 2) (ncB n 3) = 0
  --> fP : psd MB fun i j => (if i = j then 1 / bB i else 0) - DB i j + ∑ k ∈ range rB, (FB k i * yB k j + yB k i * FB k j)
  --> fw : ∀ s < 2, ∀ i < 11, 0 < WB s i i;  fR : ∀ j < 8, sq3 (RB j 0) (RB j 1) (RB j 2) < 2500
  --> fX : ∀ j < MB, sq3 (XB j 0) (XB j 1) (XB j 2) < 2500
  --> fW : ∑ j ∈ range MB, wB j * rexp (-alB j * 200 ^ 2) < paB 1;  right✝ : True
  have gt (j:Fin MB):Trial (gB j):=gs_t (fa j j.2).2 _
  have L (c:ℕ→ℝ) (f:Space→ℝ) (hf:Test f):∫ y,(∑ j∈range MB,c j*gB j y)*f y=∑ j∈range MB,c j*∫ y,gB j y*f y := by
    simp (disch:=fun_prop) only [sum_range,sum_mul,mul_assoc,integral_finsetSum,integral_const_mul]
  have sy (a b A B):rep a b (ds A B)=rep b a (ds B A) := by simp only [rep,ds_eq,norm_sub_rev A,add_comm a,mul_comm a]
  have De (i j):DB i j=rep (alB i) (alB j) (ds (pt (XB i)) (pt (XB j)))/(4*π*pB) := by
    unfold DB DhB; split_ifs
    --> h✝¹ : i < j;  h✝ : j < i  ⊢ 0 = rep (alB i) (alB j) (ds (pt (XB i)) (pt (XB j))) / (4 * π * pB)
    · omega
    --> h✝¹ : i < j;  h✝ : ¬j < i
    --> ⊢ rep (alB j) (alB i) (sq3 (XB j 0 - XB i 0) (XB j 1 - XB i 1) (XB j 2 - XB i 2)) / (4 * π * pB) = …
    · rw [sy]; /-> ⊢ … = rep (alB j) (alB i) (ds (pt (XB j)) (pt (XB i))) / (4 * π * pB) -/ rfl
    --> h✝ : ¬i < j
    --> ⊢ rep (alB i) (alB j) (sq3 (XB i 0 - XB j 0) (XB i 1 - XB j 1) (XB i 2 - XB j 2)) / (4 * π * pB) = …
    · rfl
  have h1:=alg (n:=MB) (r:=rB) bB (fun j=>∫ y,gB j y*u y) DB CB yB EB FB (pB*∫ x,gradSq u x) (fun j hj=>by obtain ⟨_,_⟩:=fa j hj; unfold bB; positivity) (fun i j=>by rw [De,De,sy]) (fun _ _=>rfl) (fun _ _=>rfl) fP fun c=>by
    --> c : ℕ → ℝ
    --> ⊢ (2 * ∑ i ∈ range MB, c i * ∫ (y : Space), gB i y * u y) - ∑ i ∈ range MB, c i * ∑ j ∈ range MB, DB i j * c j ≤ pB * ∫ (x : Space), gradSq u x
    have H:=dual hu (f:=fun y=>∑ j∈range MB,c j*gB j y) (by simp only [sum_range]; fun_prop) fp.1
    --> H : (2 * ∫ (x : Space), (∑ j ∈ range MB, c j * gB j x) * u x) - (∫ (x : Space) (y : Space), ((∑ j ∈ range MB, c j * gB j x) * ∑ j ∈ range MB, c j * gB j y) / ‖x - y‖) / (4 * π * pB) ≤ pB * ∫ (x : Space), gradSq u x
    have r (j) (hj:j∈range MB):Rapid (gB j):=(gt ⟨j,mem_range.1 hj⟩).rapid
    rw [L _ _ hu,repulsion_sum_sum _ _ _ _ r r] at H
    --> H : (2 * ∑ j ∈ range MB, c j * ∫ (y : Space), gB j y * u y) - (∑ i ∈ range MB, c i * ∑ j ∈ range MB, c j * ∫ (x : Space) (y : Space), gB i x * gB j y / ‖x - y‖) / (4 * π * pB) ≤ pB * ∫ (x : Space), gradSq u x
    refine le_of_eq_of_le ?_ H
    --> ⊢ … = (2 * ∑ j ∈ range MB, c j * ∫ (y : Space), gB j y * u y) - (∑ i ∈ range MB, c i * ∑ j ∈ range MB, c j * ∫ (x : Space) (y : Space), gB i x * gB j y / ‖x - y‖) / (4 * π * pB)
    congr 1; simp only [mul_sum,sum_div]
    --> ⊢ ∑ x ∈ range MB, ∑ i ∈ range MB, c x * (DB x i * c i) = ∑ x ∈ range MB, ∑ i ∈ range MB, c x * (c i * ∫ (x_1 : Space) (y : Space), gB x x_1 * gB i y / ‖x_1 - y‖) / (4 * π * pB)
    refine sum_congr rfl fun i hi=>sum_congr rfl fun j hj=>?_
    --> i : ℕ;  hi : i ∈ range MB;  j : ℕ;  hj : j ∈ range MB
    --> ⊢ c i * (DB i j * c j) = c i * (c j * ∫ (x : Space) (y : Space), gB i x * gB j y / ‖x - y‖) / (4 * π * pB)
    rw [De,gB,gB,gs_rep (fa i (mem_range.1 hi)).2 (fa j (mem_range.1 hj)).2]; /-> ⊢ c i * (rep (alB i) (alB j) (ds (pt (XB i)) (pt (XB j))) / (4 * π * pB) * c j) = c i * (c j * rep (alB i) (alB j) (ds (pt (XB i)) (pt (XB j)))) / (4 * π * pB) -/ ring
  --> h1 : ∑ i ∈ range MB, bB i * (∫ (y : Space), gB i y * u y) ^ 2 ≤ (pB * ∫ (x : Space), gradSq u x) + ∑ k ∈ range rB, (∑ i ∈ range MB, CB k i * ∫ (y : Space), gB i y * u y) ^ 2
  have h2:∑ j∈range MB,aB j*(∫ x,gB j x*u x^2)≤∑ j∈range MB,(bB j*(∫ x,gB j x*u x)^2+wB j*∫ x,gB j x*gradSq u x):=sum_le_sum fun j hj=>by
    --> j : ℕ;  hj : j ∈ range MB
    --> ⊢ aB j * ∫ (x : Space), gB j x * u x ^ 2 ≤ bB j * (∫ (x : Space), gB j x * u x) ^ 2 + wB j * ∫ (x : Space), gB j x * gradSq u x
    obtain ⟨a,b⟩:=fa j (mem_range.1 hj)
    --> a : 0 < aB j;  b : 0 < alB j
    refine (mul_le_mul_of_nonneg_left (poin b _ hu) a.le).trans_eq ?_
    --> ⊢ aB j * (√(alB j / π) ^ 3 * (∫ (x : Space), gs (alB j) (pt (XB j)) x * u x) ^ 2 + (∫ (x : Space), gs (alB j) (pt (XB j)) x * gradSq u x) / (2 * alB j)) = …
    simp only [bB,wB,gB]; /-> ⊢ … = aB j * √(alB j / π) ^ 3 * (∫ (x : Space), gs (alB j) (pt (XB j)) x * u x) ^ 2 + aB j / (2 * alB j) * ∫ (x : Space), gs (alB j) (pt (XB j)) x * gradSq u x -/ ring
  have h3:∫ x,(∑ j∈range MB,wB j*gB j x)*gradSq u x≤∫ x,paB 1*gradSq u x:=integral_mono (by simp only [sum_range]; fun_prop) (by fun_prop) fun x=>mul_le_mul_of_nonneg_right (allB F x).2 (by unfold gradSq; positivity)
  rw [L _ _ hu.gradSq,integral_const_mul] at h3
  --> h3 : ∑ j ∈ range MB, wB j * ∫ (y : Space), gB j y * gradSq u y ≤ paB 1 * ∫ (a : Space), gradSq u a
  have h4:=sum_le_sum (s:=range 8) fun j _=>mul_le_mul_of_nonneg_left (hardy hu (pt (RB j))) (ZpB j)
  --> h4 : ∑ i ∈ range 8, ZB i * ∫ (x : Space), 1 / ‖x - pt (RB i)‖ ^ 2 * u x ^ 2 ≤ ∑ i ∈ range 8, ZB i * (4 * ∫ (x : Space), gradSq u x)
  rw [←sum_mul,ZsB] at h4
  --> h4 : ∑ i ∈ range 8, ZB i * ∫ (x : Space), 1 / ‖x - pt (RB i)‖ ^ 2 * u x ^ 2 ≤ 23 * (4 * ∫ (x : Space), gradSq u x)
  have e:form₁ vvB u u=∫ x,(gradSq u x/2+vvB x*u x^2) := by simp only [form₁,gradSq,sq,sum_div]
  rw [e]
  --> ⊢ -paB 0 * ∫ (y : Space), u y ^ 2 ≤ (∫ (x : Space), gradSq u x / 2 + vvB x * u x ^ 2) + …
  simp only [sum_add_distrib,pB,sum_range] at h1 h2 h3 h4
  --> h1 : ∑ i, bB ↑i * (∫ (y : Space), gB (↑i) y * u y) ^ 2 ≤ ((0.5 - paB 1 - 92e-6) * ∫ (x : Space), gradSq u x) + ∑ i, (∑ i_1, CB ↑i ↑i_1 * ∫ (y : Space), gB (↑i_1) y * u y) ^ 2
  --> h2 : ∑ i, aB ↑i * ∫ (x : Space), gB (↑i) x * u x ^ 2 ≤ ∑ i, bB ↑i * (∫ (x : Space), gB (↑i) x * u x) ^ 2 + ∑ i, wB ↑i * ∫ (x : Space), gB (↑i) x * gradSq u x
  --> h3 : ∑ i, wB ↑i * ∫ (y : Space), gB (↑i) y * gradSq u y ≤ paB 1 * ∫ (a : Space), gradSq u a
  --> h4 : ∑ i, ZB ↑i * ∫ (x : Space), 1 / ‖x - pt (RB ↑i)‖ ^ 2 * u x ^ 2 ≤ 23 * (4 * ∫ (x : Space), gradSq u x)
  simp only [L _ _ hu,one_mul]
  --> ⊢ -paB 0 * ∫ (y : Space), u y ^ 2 ≤ … + ∑ x ∈ range rB, (∑ j ∈ range MB, CB x j * ∫ (y : Space), gB j y * u y) ^ 2
  simp (disch:=fun_prop) only [vvB,sum_range,sub_mul,neg_mul,mul_assoc,sum_mul,integral_add,integral_sub,integral_neg,integral_div,integral_const_mul,integral_finsetSum]
  --> ⊢ -(paB 0 * ∫ (y : Space), u y ^ 2) ≤ (∫ (a : Space), gradSq u a) / 2 + (((-∑ x, aB ↑x * ∫ (a : Space), gB (↑x) a * u a ^ 2) - 1e-6 * ∑ x, ZB ↑x * ∫ (a : Space), 1 / ‖a - pt (RB ↑x)‖ ^ 2 * u a ^ 2) - paB 0 * ∫ (y : Space), u y ^ 2) + ∑ i, (∑ i_1, CB ↑i ↑i_1 * ∫ (y : Space), gB (↑i_1) y * u y) ^ 2
  linarith only [h1,h2,h3,h4]
lemma lowerB (F:MolB.Facts) : lowB≤(molecule 22 11 geometryB).groundEnergy := by
  obtain ⟨fa,fq,fu,fp,fi,ft,fl,fP,fw,fR,fX,fW,_⟩:=id F
  --> fa : ∀ j < MB, 0 < aB j ∧ 0 < alB j;  fq : ∀ j < 32, 0 < qB j ∧ 0 < vB j;  fu : ∀ j < nB, 0 < uaB j
  --> fp : 0 < pB ∧ 0.3 < paB 0 ∧ 0 < NB ∧ ncB 0 0 = 0 ∧ ncB 0 1 = 0 ∧ ncB 0 2 = 0 ∧ ncB 0 3 = 256
  --> fi : ∀ n < NB, ∀ j < lnB n, IB n j < MB ∧ ∀ k < j, IB n k < IB n j
  --> ft : ∀ n < NB, ∀ t < min (chB n) 1, ∀ i < 2, ∀ j < 2, ∀ k < 2, n < chB n + 4 * i + 2 * j + k ∧ chB n + 4 * i + 2 * j + k < NB ∧ ncB (chB n + 4 * i + 2 * j + k) 0 = ncB n 0 + ncB n 3 * ↑i - ncB n 3 / 2 ∧ ncB (chB n + 4 * i + 2 * j + k) 1 = ncB n 1 + ncB n 3 * ↑j - ncB n 3 / 2 ∧ ncB (chB n + 4 * i + 2 * j + k) 2 = ncB n 2 + ncB n 3 * ↑k - ncB n 3 / 2 ∧ ncB (chB n + 4 * i + 2 * j + k) 3 = ncB n 3 / 2
  --> fl : ∀ n < NB, ∀ t < 2, 0 < chB n ∨ ckB 40 t n (ncB n 0) (ncB n 1) (ncB n 2) (ncB n 3) = 0
  --> fP : psd MB fun i j => (if i = j then 1 / bB i else 0) - DB i j + ∑ k ∈ range rB, (FB k i * yB k j + yB k i * FB k j)
  --> fw : ∀ s < 2, ∀ i < 11, 0 < WB s i i;  fR : ∀ j < 8, sq3 (RB j 0) (RB j 1) (RB j 2) < 2500
  --> fX : ∀ j < MB, sq3 (XB j 0) (XB j 1) (XB j 2) < 2500
  --> fW : ∑ j ∈ range MB, wB j * rexp (-alB j * 200 ^ 2) < paB 1;  right✝ : True
  have gt (j:Fin MB):Trial (gB j):=gs_t (fa j j.2).2 _
  rw [(regular_molecule _ _ _).le_groundEnergy_iff]; intro u hu P
  --> u : (Fin 22 → Space) → ℝ;  hu : Test u;  P : (molecule 22 11 geometryB).Allowed u
  --> ⊢ lowB * ∫ (x : Fin 22 → Space), u x ^ 2 ≤ (molecule 22 11 geometryB).energy u
  have wv:Weight vvB := by unfold vvB; simp only [sum_range]; /-> ⊢ Weight fun x => -∑ i, aB ↑i * gB (↑i) x - 1e-6 * ∑ i, ZB ↑i * (1 / ‖x - pt (RB ↑i)‖ ^ 2) - paB 0 -/ fun_prop
  have f (s):=filling_squares (up:=11) s (by norm_num) P hu wv (fun k _=>by simp only [sum_range]; fun_prop) (fun _ _=>zero_le_one) (oneB F)
  --> f : ∀ (s : ℕ), (↑(spinCount 22 11 s) * -paB 0 - ∑ a ∈ range rB, 1 * ∫ (y : Space), (∑ j ∈ range MB, CB a j * gB j y) ^ 2) * ∫ (x : Config 22), u x ^ 2 ≤ ∑ i with spin 11 i = s, ((∫ (x : Config 22), gradSqOf i u x) / 2 + ∫ (x : Config 22), vvB (x i) * u x ^ 2)
  have H:=add_spins (f 0) (f 1)
  --> H : ((↑(spinCount 22 11 0) * -paB 0 - ∑ a ∈ range rB, 1 * ∫ (y : Space), (∑ j ∈ range MB, CB a j * gB j y) ^ 2) * ∫ (x : Config 22), u x ^ 2) + (↑(spinCount 22 11 1) * -paB 0 - ∑ a ∈ range rB, 1 * ∫ (y : Space), (∑ j ∈ range MB, CB a j * gB j y) ^ 2) * ∫ (x : Config 22), u x ^ 2 ≤ ∑ i, ((∫ (x : Config 22), gradSqOf i u x) / 2 + ∫ (x : Config 22), vvB (x i) * u x ^ 2)
  have t:∑ k∈range rB,1*∫ y,(∑ j∈range MB,CB k j*gB j y)^2=trB:=sum_congr rfl fun k _=>by
    --> k : ℕ;  x✝ : k ∈ range rB
    --> ⊢ 1 * ∫ (y : Space), (∑ j ∈ range MB, CB k j * gB j y) ^ 2 = ∑ i ∈ range MB, ∑ j ∈ range MB, CB k i * OB i j * CB k j
    simp only [one_mul,sq]
    --> ⊢ ∫ (y : Space), (∑ j ∈ range MB, CB k j * gB j y) * ∑ j ∈ range MB, CB k j * gB j y = …
    rw [integral_sum_mul_sum _ _ _ _ fun i hi j hj=>by
      --> i : ℕ;  hi : i ∈ range MB;  j : ℕ;  hj : j ∈ range MB  ⊢ Integrable (fun x => gB i x * gB j x) volume
      have a:Trial (gB i):=gt ⟨i,mem_range.1 hi⟩
      have b:Trial (gB j):=gt ⟨j,mem_range.1 hj⟩
      fun_prop]
    --> ⊢ ∑ i ∈ range MB, ∑ j ∈ range MB, (CB k i * ∫ (x : Space), gB i x * gB j x) * CB k j = …
    refine sum_congr rfl fun i hi=>sum_congr rfl fun j hj=>?_
    --> i : ℕ;  hi : i ∈ range MB;  j : ℕ;  hj : j ∈ range MB
    --> ⊢ (CB k i * ∫ (x : Space), gB i x * gB j x) * CB k j = CB k i * OB i j * CB k j
    rw [gB,gB,gs_ov (fa i (mem_range.1 hi)).2 (fa j (mem_range.1 hj)).2]; /-> ⊢ CB k i * ov (alB i) (alB j) (ds (pt (XB i)) (pt (XB j))) * CB k j = CB k i * OB i j * CB k j -/ rfl
  have pw (x:Config 22) (hx:∀ i j,i≠j→x i≠x j):∑ i,vvB (x i)+(nnB-JB)≤(molecule 22 11 geometryB).potential x := by
    choose s s0 hs using fun i=>(allB F (x i)).1
    --> s : Fin 22 → ℝ;  s0 : ∀ (i : Fin 22), s i > 0
    --> hs : ∀ (i : Fin 22), 0 ≤ ∑ j ∈ range MB, aB j * gB j (x i) + ∑ j ∈ range 32, qB j * sof 0 (1 / √(s i + vB j)) (ds (x i) (pt (YB j))) + VB (x i) + paB 0 - 1 / √(2 * π * s i)
    have o:=(onsager_clouds x s0 (range 32) qB (fun j=>pt (YB j)) (v:=vB) fun j hj=>(fq j (mem_range.1 hj)).2).trans (sum_le_sum fun i _=>sum_le_sum fun j hj=>softCoulomb_le _ (norm_pos_iff.2 (sub_ne_zero.2 (hx i j (mem_Iio.1 hj).ne'))))
    --> o : ∑ i, (∑ a ∈ range 32, qB a * softCoulomb (1 / √(s i + vB a)) ‖x i - pt (YB a)‖ - 1 / √(2 * π * s i)) - (∑ a ∈ range 32, ∑ b ∈ range 32, qB a * softCoulomb (1 / √(vB a + vB b)) ‖pt (YB a) - pt (YB b)‖ * qB b) / 2 ≤ ∑ i, ∑ i_1 < i, 1 / ‖x i - x i_1‖
    simp only [sof0] at o
    --> o : ∑ x_1, (∑ x_2 ∈ range 32, qB x_2 * sof 0 (1 / √(s x_1 + vB x_2)) (ds (x x_1) (pt (YB x_2))) - 1 / √(2 * π * s x_1)) - (∑ x ∈ range 32, ∑ x_1 ∈ range 32, qB x * sof 0 (1 / √(vB x + vB x_1)) (ds (pt (YB x)) (pt (YB x_1))) * qB x_1) / 2 ≤ ∑ i, ∑ i_1 < i, 1 / ‖x i - x i_1‖
    change _-JB≤_ at o
    --> o : … - JB ≤ ∑ i, ∑ i_1 < i, 1 / ‖x i - x i_1‖
    have k:∑ i,(vvB (x i)+(geometryB.map fun n=>n.1/‖x i-n.2‖).sum)≤∑ i,(∑ j∈range 32,qB j*sof 0 (1/√(s i+vB j)) (ds (x i) (pt (YB j)))-1/√(2*π*s i)):=sum_le_sum fun i _=>by
      --> i : Fin 22;  x✝ : i ∈ univ
      --> ⊢ vvB (x i) + (List.map (fun n => n.1 / ‖x i - n.2‖) geometryB).sum ≤ ∑ j ∈ range 32, qB j * sof 0 (1 / √(s i + vB j)) (ds (x i) (pt (YB j))) - 1 / √(2 * π * s i)
      have:=hs i
      --> this : 0 ≤ ∑ j ∈ range MB, aB j * gB j (x i) + ∑ j ∈ range 32, qB j * sof 0 (1 / √(s i + vB j)) (ds (x i) (pt (YB j))) + VB (x i) + paB 0 - 1 / √(2 * π * s i)
      simp only [VB,mul_sub,sum_sub_distrib,mul_left_comm (ZB _) 1e-6,←mul_sum] at this
      --> this : 0 ≤ … + (1e-6 * ∑ i_1 ∈ range 8, ZB i_1 * (1 / ‖x i - pt (RB i_1)‖ ^ 2) - ∑ x_1 ∈ range 8, ZB x_1 * (1 / ‖x i - pt (RB x_1)‖)) + paB 0 - 1 / √(2 * π * s i)
      simp only [vvB,geoB,sum_nucleiOf,pt,mul_one_div] at this ⊢
      --> this : 0 ≤ ∑ j ∈ range MB, aB j * gB j (x i) + ∑ j ∈ range 32, qB j * sof 0 (1 / √(s i + vB j)) (ds (x i) !₂[YB j 0, YB j 1, YB j 2]) + (1e-6 * ∑ i_1 ∈ range 8, ZB i_1 / ‖x i - !₂[RB i_1 0, RB i_1 1, RB i_1 2]‖ ^ 2 - ∑ x_1 ∈ range 8, ZB x_1 / ‖x i - !₂[RB x_1 0, RB x_1 1, RB x_1 2]‖) + paB 0 - 1 / √(2 * π * s i)
      --> ⊢ -∑ j ∈ range MB, aB j * gB j (x i) - 1e-6 * ∑ j ∈ range 8, ZB j / ‖x i - !₂[RB j 0, RB j 1, RB j 2]‖ ^ 2 - paB 0 + ∑ x_1 ∈ range 8, ZB x_1 / ‖x i - !₂[RB x_1 0, RB x_1 1, RB x_1 2]‖ ≤ ∑ j ∈ range 32, qB j * sof 0 (1 / √(s i + vB j)) (ds (x i) !₂[YB j 0, YB j 1, YB j 2]) - 1 / √(2 * π * s i)
      linarith only [this]
    simp only [molecule,coulomb,nrB,sum_sub_distrib,sum_add_distrib] at o k ⊢
    --> o : ∑ x_1, … - ∑ x, 1 / √(2 * π * s x) - JB ≤ ∑ i, ∑ i_1 < i, 1 / ‖x i - x i_1‖
    --> k : ∑ x_1, vvB (x x_1) + ∑ x_1, (List.map (fun n => n.1 / ‖x x_1 - n.2‖) geometryB).sum ≤ ∑ x_1, ∑ j ∈ range 32, qB j * sof 0 (1 / √(s x_1 + vB j)) (ds (x x_1) (pt (YB j))) - ∑ x, 1 / √(2 * π * s x)
    --> ⊢ ∑ i, vvB (x i) + (nnB - JB) ≤ ∑ x_1, ∑ j < x_1, 1 / ‖x x_1 - x j‖ - ∑ x_1, (List.map (fun n => n.1 / ‖x x_1 - n.2‖) geometryB).sum + nnB
    linarith only [o,k]
  rw [t] at H
  --> H : ((↑(spinCount 22 11 0) * -paB 0 - trB) * ∫ (x : Config 22), u x ^ 2) + (↑(spinCount 22 11 1) * -paB 0 - trB) * ∫ (x : Config 22), u x ^ 2 ≤ …
  have wm:Weight (molecule 22 11 geometryB).potential := by apply Weight.molecule
  have iv (i:Fin 22):Integrable fun x:Config 22=>vvB (x i)*u x^2 := by fun_prop
  have is:=integrable_finsetSum univ fun i _=>iv i
  --> is : Integrable (fun a => ∑ i, vvB (a i) * u a ^ 2) volume
  have m:∫ x,(∑ i,vvB (x i)*u x^2+(nnB-JB)*u x^2)≤∫ x,(molecule 22 11 geometryB).potential x*u x^2:=integral_mono_ae (is.add (by fun_prop)) (by fun_prop) (ae_distinct.mono fun x hx=>by
    --> x : Config 22;  hx : ∀ (i j : Fin 22), i ≠ j → x i ≠ x j
    --> ⊢ (fun x => ∑ i, vvB (x i) * u x ^ 2 + (nnB - JB) * u x ^ 2) x ≤ (fun x => (molecule 22 11 geometryB).potential x * u x ^ 2) x
    simp only [←sum_mul,←add_mul]; /-> ⊢ (∑ i, vvB (x i) + (nnB - JB)) * u x ^ 2 ≤ (molecule 22 11 geometryB).potential x * u x ^ 2 -/ exact mul_le_mul_of_nonneg_right (pw x hx) (sq_nonneg _))
  rw [integral_add is (by fun_prop),integral_finsetSum _ fun i _=>iv i,integral_const_mul] at m
  --> m : (∑ i, ∫ (a : Config 22), vvB (a i) * u a ^ 2) + (nnB - JB) * ∫ (a : Config 22), u a ^ 2 ≤ …
  rw [energy_eq wm hu.trial]
  --> ⊢ … ≤ ∑ i, (∫ (x : Config 22), gradSqOf i u x) / (2 * (molecule 22 11 geometryB).mass i) + ∫ (x : Fin 22 → Space), (molecule 22 11 geometryB).potential x * u x ^ 2
  simp only [show ∀ i,(molecule 22 11 geometryB).mass i=1 from fun _=>rfl,mul_one,lowB]
  --> ⊢ (nnB - JB - 22 * paB 0 - 2 * trB) * ∫ (x : Fin 22 → Space), u x ^ 2 ≤ ∑ x, (∫ (x_1 : Config 22), gradSqOf x u x_1) / 2 + …
  norm_num [spinCount,sum_add_distrib] at H
  --> H : ((-(11 * paB 0) - trB) * ∫ (x : Config 22), u x ^ 2) + (-(11 * paB 0) - trB) * ∫ (x : Config 22), u x ^ 2 ≤ ∑ x, (∫ (x_1 : Config 22), gradSqOf x u x_1) / 2 + ∑ x, ∫ (x_1 : Config 22), vvB (x_1 x) * u x_1 ^ 2
  linarith only [H,m]
lemma upperB (F:MolB.Facts) : (molecule 22 11 geometryB).groundEnergy≤ upB := by
  obtain ⟨fa,fq,fu,fp,fi,ft,fl,fP,fw,fR,fX,fW,_⟩:=id F
  --> fa : ∀ j < MB, 0 < aB j ∧ 0 < alB j;  fq : ∀ j < 32, 0 < qB j ∧ 0 < vB j;  fu : ∀ j < nB, 0 < uaB j
  --> fp : 0 < pB ∧ 0.3 < paB 0 ∧ 0 < NB ∧ ncB 0 0 = 0 ∧ ncB 0 1 = 0 ∧ ncB 0 2 = 0 ∧ ncB 0 3 = 256
  --> fi : ∀ n < NB, ∀ j < lnB n, IB n j < MB ∧ ∀ k < j, IB n k < IB n j
  --> ft : ∀ n < NB, ∀ t < min (chB n) 1, ∀ i < 2, ∀ j < 2, ∀ k < 2, n < chB n + 4 * i + 2 * j + k ∧ chB n + 4 * i + 2 * j + k < NB ∧ ncB (chB n + 4 * i + 2 * j + k) 0 = ncB n 0 + ncB n 3 * ↑i - ncB n 3 / 2 ∧ ncB (chB n + 4 * i + 2 * j + k) 1 = ncB n 1 + ncB n 3 * ↑j - ncB n 3 / 2 ∧ ncB (chB n + 4 * i + 2 * j + k) 2 = ncB n 2 + ncB n 3 * ↑k - ncB n 3 / 2 ∧ ncB (chB n + 4 * i + 2 * j + k) 3 = ncB n 3 / 2
  --> fl : ∀ n < NB, ∀ t < 2, 0 < chB n ∨ ckB 40 t n (ncB n 0) (ncB n 1) (ncB n 2) (ncB n 3) = 0
  --> fP : psd MB fun i j => (if i = j then 1 / bB i else 0) - DB i j + ∑ k ∈ range rB, (FB k i * yB k j + yB k i * FB k j)
  --> fw : ∀ s < 2, ∀ i < 11, 0 < WB s i i;  fR : ∀ j < 8, sq3 (RB j 0) (RB j 1) (RB j 2) < 2500
  --> fX : ∀ j < MB, sq3 (XB j 0) (XB j 1) (XB j 2) < 2500
  --> fW : ∑ j ∈ range MB, wB j * rexp (-alB j * 200 ^ 2) < paB 1;  right✝ : True
  let b p:=gs (uaB p) (pt (uXB p))
  have hb (p) (h:p<nB):Trial (b p):=gs_t (fu p h) _
  have o (s) (h:s<2):Orbitals 11 (combine nB b (UB s)):=orbitals_of_gramSchmidt hb SB (UCB s) (WB s) (fun p hp q hq=>gs_ov (fu p hp) (fu q hq)) (fun j _ i _=>by rw [WB]) (fun i p=>by rw [UB]) (fw s h)
  have o0:=o 0 (by simp); have o1:=o 1 (by simp)
  --> o0 : Orbitals 11 (combine nB b (UB 0));  o1 : Orbitals 11 (combine nB b (UB 1))
  obtain ⟨t,P,n⟩:=occupy_spec (N:=22) o0 o1 rfl
  --> t : Trial (occupy 22 11 (combine nB b (UB 0)) (combine nB b (UB 1)))
  --> P : Pauli 11 (occupy 22 11 (combine nB b (UB 0)) (combine nB b (UB 1)))
  --> n : ∫ (x : Config 22), occupy 22 11 (combine nB b (UB 0)) (combine nB b (UB 1)) x ^ 2 = 1
  refine (regular_molecule _ _ _).groundEnergy_le ((smoothable_pauli 11).admits t P) (by rw [n]; simp) (le_of_eq ?_)
  --> ⊢ (molecule 22 11 geometryB).energy (occupy 22 11 (combine nB b (UB 0)) (combine nB b (UB 1))) = upB * ∫ (x : Config 22), occupy 22 11 (combine nB b (UB 0)) (combine nB b (UB 1)) x ^ 2
  rw [n,mul_one,←form_self,(elements_molecule 22 11 geometryB).density hb (P:=PB 0) (Q:=PB 1) o0 o1 rfl (fun _ _=>rfl) (fun _ _=>rfl),nrB,upB]
  refine congrArg₂ (fun a b:ℝ=>nnB+a+b/2) ?_ ?_
  --> ⊢ ∑ p ∈ range nB, ∑ q ∈ range nB, (PB 0 p q + PB 1 p q) * form₁ (fun y => -(List.map (fun n => n.1 / ‖y - n.2‖) geometryB).sum) (b p) (b q) = ∑ p ∈ range nB, ∑ q ∈ range nB, (PB 0 p q + PB 1 p q) * HB p q
  · refine sum_congr rfl fun p hp=>sum_congr rfl fun q hq=>congrArg _ ?_
    --> p : ℕ;  hp : p ∈ range nB;  q : ℕ;  hq : q ∈ range nB
    --> ⊢ form₁ (fun y => -(List.map (fun n => n.1 / ‖y - n.2‖) geometryB).sum) (b p) (b q) = HB p q
    rw [mem_range] at hp hq
    --> hp : p < nB;  hq : q < nB
    have tp:=hb p hp; have tq:=hb q hq
    --> tp : Trial (b p);  tq : Trial (b q)
    simp only [geoB,sum_nucleiOf]
    --> ⊢ form₁ (fun y => -∑ x ∈ range 8, ZB x / ‖y - !₂[RB x 0, RB x 1, RB x 2]‖) (b p) (b q) = HB p q
    rw [form₁_eq (by fun_prop) tp tq,HB,sub_eq_add_neg]
    refine congrArg₂ _ ?_ ?_
    --> ⊢ ∑ k, (∫ (x : Space), pd (unit k) (b p) x * pd (unit k) (b q) x) / 2 = ∑ k ∈ range 3, (∏ j ∈ range 3, if j = k then qm_slopes (uaB p) (uXB p j) 0 (uaB q) (uXB q j) 0 else qm_overlap (uaB p) (uXB p j) 0 (uaB q) (uXB q j) 0) / 2
    · simp only [b,gs_gto,gto_slopes (add_pos (fu p hp) (fu q hq)),sum_range,Finset.prod_range,Fin.sum_univ_three,Fin.prod_univ_three]; rfl
    --> ⊢ ∫ (x : Space), (-∑ x_1 ∈ range 8, ZB x_1 / ‖x - !₂[RB x_1 0, RB x_1 1, RB x_1 2]‖) * (b p x * b q x) = -∑ j ∈ range 8, ZB j * (KB p q * (2 * π / (uaB p + uaB q) * boys 0 ((uaB p + uaB q) * sq3 (QB p q 0 - RB j 0) (QB p q 1 - RB j 1) (QB p q 2 - RB j 2))))
    · simp only [neg_mul,integral_neg,sum_mul,div_eq_mul_one_div (ZB _),mul_assoc (ZB _)]
      --> ⊢ -∫ (a : Space), ∑ x ∈ range 8, ZB x * (1 / ‖a - !₂[RB x 0, RB x 1, RB x 2]‖ * (b p a * b q a)) = …
      rw [integral_finsetSum _ (fun _ _=>by clear_value b; /-> x✝ : x✝¹ ∈ range 8  ⊢ Integrable (fun a => ZB x✝¹ * (1 / ‖a - !₂[RB x✝¹ 0, RB x✝¹ 1, RB x✝¹ 2]‖ * (b p a * b q a))) volume -/ fun_prop)]
      --> ⊢ -∑ i ∈ range 8, ∫ (a : Space), ZB i * (1 / ‖a - !₂[RB i 0, RB i 1, RB i 2]‖ * (b p a * b q a)) = …
      simp only [integral_const_mul,b,gs_c (fu p hp) (fu q hq)]; /-> ⊢ -∑ x ∈ range 8, ZB x * (kk (uaB p) (uaB q) (ds (pt (uXB p)) (pt (uXB q))) * (2 * π / (uaB p + uaB q) * boys 0 ((uaB p + uaB q) * ds (productCentre (uaB p) (pt (uXB p)) (uaB q) (pt (uXB q))) !₂[RB x 0, RB x 1, RB x 2]))) = … -/ rfl
  --> ⊢ ∑ p ∈ range nB, ∑ q ∈ range nB, ∑ r ∈ range nB, ∑ s ∈ range nB, ((PB 0 p q + PB 1 p q) * (PB 0 r s + PB 1 r s) - PB 0 p s * PB 0 q r - PB 1 p s * PB 1 q r) * ∫ (y : Space) (z : Space), (b p * b q) y * (b r * b s) z / ‖y - z‖ = ∑ p ∈ range nB, (rowB p p / 2 + ∑ q ∈ range p, rowB p q)
  · have tri (f:ℕ→ℕ→ℝ) (n):∑ p∈range n,∑ q∈range n,f p q=∑ p∈range n,((f p p+f p p)/2+∑ q∈range p,(f p q+f q p)) := by
      induction n with
      --> n : ∫ (x : Config 22), occupy 22 11 (combine nB b (UB 0)) (combine nB b (UB 1)) x ^ 2 = 1
      --> ⊢ ∑ p ∈ range 0, ∑ q ∈ range 0, f p q = ∑ p ∈ range 0, ((f p p + f p p) / 2 + ∑ q ∈ range p, (f p q + f q p))
      | zero => simp
      --> ih : ∑ p ∈ range n, ∑ q ∈ range n, f p q = ∑ p ∈ range n, ((f p p + f p p) / 2 + ∑ q ∈ range p, (f p q + f q p))
      --> ⊢ ∑ p ∈ range (n + 1), ∑ q ∈ range (n + 1), f p q = ∑ p ∈ range (n + 1), …
      | succ n ih => simp only [sum_range_succ,sum_add_distrib] at ih ⊢; linarith only [ih]
    have k (p q):KB p q=KB q p := by simp only [KB,kk,sq3]; congr 1; /-> ⊢ -(uaB p * uaB q / (uaB p + uaB q)) * ((uXB p 0 - uXB q 0) * (uXB p 0 - uXB q 0) + (uXB p 1 - uXB q 1) * (uXB p 1 - uXB q 1) + (uXB p 2 - uXB q 2) * (uXB p 2 - uXB q 2)) = -(uaB q * uaB p / (uaB q + uaB p)) * ((uXB q 0 - uXB p 0) * (uXB q 0 - uXB p 0) + (uXB q 1 - uXB p 1) * (uXB q 1 - uXB p 1) + (uXB q 2 - uXB p 2) * (uXB q 2 - uXB p 2)) -/ ring
    have c (p q k):QB p q k=QB q p k := by simp only [QB,add_comm]
    have g1 (p q r s):GB p q r s=GB q p r s := by simp only [GB,k p q,c p q,add_comm (uaB p) (uaB q)]
    have g2 (p q r s):(if r<s then (if s<r then 0 else GB p q s r) else (if r<s then 0 else GB p q r s))=GB p q r s := by
      split_ifs
      --> h✝¹ : r < s;  h✝ : s < r  ⊢ 0 = GB p q r s
      · omega
      --> h✝¹ : r < s;  h✝ : ¬s < r  ⊢ GB p q s r = GB p q r s
      · simp only [GB,k s r,c s r,add_comm (uaB s) (uaB r)]
      --> h✝ : ¬r < s  ⊢ GB p q r s = GB p q r s
      · rfl
    let f p q:=∑ r∈range nB,∑ s∈range nB,((PB 0 p q+PB 1 p q)*(PB 0 r s+PB 1 r s)-PB 0 p s*PB 0 q r-PB 1 p s*PB 1 q r)*GB p q r s
    have e (p q):rowB p q=f p q+f q p := by simp only [rowB,g2,f,g1 q p]
    simp only [e]; rw [←tri f]
    --> ⊢ … = ∑ p ∈ range nB, ∑ q ∈ range nB, f p q
    refine sum_congr rfl fun p hp=>sum_congr rfl fun q hq=>sum_congr rfl fun r hr=>sum_congr rfl fun s hs=>congrArg _ ?_
    --> p : ℕ;  hp : p ∈ range nB;  q : ℕ;  hq : q ∈ range nB;  r : ℕ;  hr : r ∈ range nB;  s : ℕ
    --> hs : s ∈ range nB  ⊢ ∫ (y : Space) (z : Space), (b p * b q) y * (b r * b s) z / ‖y - z‖ = GB p q r s
    rw [mem_range] at hp hq hr hs
    --> hp : p < nB;  hq : q < nB;  hr : r < nB;  hs : s < nB
    exact gs_4 (fu p hp) (fu q hq) (fu r hr) (fu s hs)
end
end

-- Module Main
def Main.Facts : Prop :=
  (((-(60.889 : ℝ)) < (Numerics.«lowA» - Numerics.«upB»)) ∧ ((Numerics.«upA» - Numerics.«lowB») < (59.972 : ℝ))) ∧
  True
theorem Facts.MolA (h : _root_.Facts) : MolA.Facts := …  -- left out, as it's much like another proof
theorem Facts.MolB (h : _root_.Facts) : MolB.Facts :=
  ⟨h.2.2.2.2.2.2.2.2.2.2.2.2.1, h.2.2.2.2.2.2.2.2.2.2.2.2.2.1, h.2.2.2.2.2.2.2.2.2.2.2.2.2.2.1, h.2.2.2.2.2.2.2.2.2.2.2.2.2.2.2.1, h.2.2.2.2.2.2.2.2.2.2.2.2.2.2.2.2.1, h.2.2.2.2.2.2.2.2.2.2.2.2.2.2.2.2.2.1, h.2.2.2.2.2.2.2.2.2.2.2.2.2.2.2.2.2.2.1, h.2.2.2.2.2.2.2.2.2.2.2.2.2.2.2.2.2.2.2.1, h.2.2.2.2.2.2.2.2.2.2.2.2.2.2.2.2.2.2.2.2.1, h.2.2.2.2.2.2.2.2.2.2.2.2.2.2.2.2.2.2.2.2.2.1, h.2.2.2.2.2.2.2.2.2.2.2.2.2.2.2.2.2.2.2.2.2.2.1, h.2.2.2.2.2.2.2.2.2.2.2.2.2.2.2.2.2.2.2.2.2.2.2.1, trivial⟩
theorem Facts.Main (h : _root_.Facts) : Main.Facts :=
  ⟨h.2.2.2.2.2.2.2.2.2.2.2.2.2.2.2.2.2.2.2.2.2.2.2.2.1, trivial⟩
section
theorem main : Facts → Claim (-60.889) ∧ ¬Claim (59.972) := by
  intro h
  --> h : Facts
  have a:=lowerA h.MolA
  --> a : Numerics.lowA ≤ (molecule 22 11 geometryA).groundEnergy
  have b:=upperA h.MolA
  --> b : (molecule 22 11 geometryA).groundEnergy ≤ Numerics.upA
  have c:=lowerB h.MolB
  --> c : Numerics.lowB ≤ (molecule 22 11 geometryB).groundEnergy
  have d:=upperB h.MolB
  --> d : (molecule 22 11 geometryB).groundEnergy ≤ Numerics.upB
  obtain ⟨⟨e,f⟩,_⟩:=h.Main
  --> right✝ : True;  e : -60.889 < Numerics.lowA - Numerics.upB;  f : Numerics.upA - Numerics.lowB < 59.972
  unfold Claim quantity
  --> ⊢ -60.889 ≤ (molecule 22 11 geometryA).groundEnergy - (molecule 22 11 geometryB).groundEnergy ∧ ¬59.972 ≤ (molecule 22 11 geometryA).groundEnergy - (molecule 22 11 geometryB).groundEnergy
  constructor
  --> ⊢ -60.889 ≤ (molecule 22 11 geometryA).groundEnergy - (molecule 22 11 geometryB).groundEnergy
  · linarith
  --> ⊢ ¬59.972 ≤ (molecule 22 11 geometryA).groundEnergy - (molecule 22 11 geometryB).groundEnergy
  · intro k; /-> k : 59.972 ≤ (molecule 22 11 geometryA).groundEnergy - (molecule 22 11 geometryB).groundEnergy  ⊢ False -/ linarith
end
```
